# Energy of MgH¹⁰⁺ with its nuclei 0.6 bohr apart: bounds proved in Lean

## Problem

I want rigorous lower and upper bounds on the ground-state energy of MgH¹⁰⁺ with its nuclei 0.6 bohr apart, in hartree. It has 3 electrons, whose total spin is free. The Hamiltonian is the nonrelativistic Coulomb one, with fixed point nuclei, and the energy includes their repulsion. The Lean file below gives their positions in bohr.

## Result

The exact value is between -135.573629977 and -135.573580200. The bounds differ by 3.7e-7 of the size of the lower one.

## The claim in Lean 4

```lean
import Mathlib

open MeasureTheory

abbrev Space := EuclideanSpace ℝ (Fin 3)

/-- `N` quantum particles: their masses, their potential energy, and a condition on their wave function. -/
structure Particles (N : ℕ) where
  mass : Fin N → ℝ
  potential : (Fin N → Space) → ℝ
  Allowed : ((Fin N → Space) → ℝ) → Prop

def Particles.IsState {N : ℕ} (S : Particles N) (ψ : (Fin N → Space) → ℝ) : Prop :=
  ContDiff ℝ (⊤ : ℕ∞) ψ ∧ HasCompactSupport ψ ∧ S.Allowed ψ ∧ ∫ x, ψ x ^ 2 = 1

noncomputable def kinetic {N : ℕ} (mass : Fin N → ℝ) (ψ : (Fin N → Space) → ℝ)
    (x : Fin N → Space) : ℝ :=
  ∑ i, ∑ k, fderiv ℝ ψ x (Pi.single i (EuclideanSpace.single k 1)) ^ 2 / (2 * mass i)

noncomputable def Particles.energy {N : ℕ} (S : Particles N) (ψ : (Fin N → Space) → ℝ) : ℝ :=
  ∫ x, (kinetic S.mass ψ x + S.potential x * ψ x ^ 2)

noncomputable def Particles.groundEnergy {N : ℕ} (S : Particles N) : ℝ :=
  sInf (S.energy '' {ψ | S.IsState ψ})

/-- The Pauli principle for electrons, of which the first `up` have spin up and the rest spin down. -/
def Pauli {N : ℕ} (up : ℕ) (ψ : (Fin N → Space) → ℝ) : Prop :=
  ∀ i j : Fin N, i ≠ j → (i.val < up ↔ j.val < up) → ∀ x, ψ (x ∘ Equiv.swap i j) = -ψ x

/-- The Coulomb energy of electrons at `x`, among nuclei given as (charge, position). -/
noncomputable def coulomb {N : ℕ} (nuclei : List (ℝ × Space)) (x : Fin N → Space) : ℝ :=
  ∑ i, ((∑ j ∈ Finset.Iio i, 1 / ‖x i - x j‖) - (nuclei.map fun n => n.1 / ‖x i - n.2‖).sum)

/-- The Coulomb repulsion of the nuclei, with each pair counted once. -/
noncomputable def nuclearRepulsion : List (ℝ × Space) → ℝ
  | [] => 0
  | n :: rest => (rest.map fun m => n.1 * m.1 / ‖n.2 - m.2‖).sum + nuclearRepulsion rest

/-- `N` electrons, `up` of them with spin up, among fixed nuclei. -/
noncomputable def molecule (N up : ℕ) (nuclei : List (ℝ × Space)) : Particles N where
  mass _ := 1
  potential x := coulomb nuclei x + nuclearRepulsion nuclei
  Allowed := Pauli up

/-- The same particles, with a further condition on their wave function. -/
def Particles.restrict {N : ℕ} (S : Particles N) (P : ((Fin N → Space) → ℝ) → Prop) : Particles N :=
  { S with Allowed := fun ψ => S.Allowed ψ ∧ P ψ }

/-- The same particles, with `V` added to their potential energy. -/
def Particles.perturb {N : ℕ} (S : Particles N) (V : (Fin N → Space) → ℝ) : Particles N :=
  { S with potential := fun x => S.potential x + V x }

/-- The energy levels, by the min-max principle. They are counted from 0, with multiplicity. -/
noncomputable def Particles.level {N : ℕ} (S : Particles N) (k : ℕ) : ℝ :=
  sInf {E | ∃ ψ : Fin (k + 1) → (Fin N → Space) → ℝ, ∀ c : Fin (k + 1) → ℝ, ∑ a, c a ^ 2 = 1 →
    S.IsState (∑ a, c a • ψ a) ∧ S.energy (∑ a, c a • ψ a) ≤ E}

noncomputable def mean {N : ℕ} (f ψ : (Fin N → Space) → ℝ) : ℝ :=
  ∫ x, f x * ψ x ^ 2

/-- The value of `A` in the ground state, or its least value if there are several: the lower limit of
`A ψ` as the energy of `ψ` tends to the lowest. -/
noncomputable def Particles.groundValue {N : ℕ} (S : Particles N) (A : ((Fin N → Space) → ℝ) → ℝ) : ℝ :=
  sSup {a | ∃ ε > 0, ∀ ψ, S.IsState ψ → S.energy ψ ≤ S.groundEnergy + ε → a ≤ A ψ}

noncomputable def nuclei : List (ℝ × Space) :=
  [(12, !₂[0, 0, -0.046]), (1, !₂[0, 0, 0.554])]

noncomputable def quantity : ℝ :=
  (molecule 3 2 nuclei).groundEnergy

def Claim (bound : ℝ) : Prop :=
  bound ≤ quantity
```

## Numerical facts

These assertions were checked in ball arithmetic. The proof assumes them, as the proposition `Facts` about exact real numbers, with their definitions in the namespace `Numerics`. A body of `...` stands for an array in the certificate.

```python
bits = 64
# Primitives: Gaussians with covariance C, centre s, coefficient co and label lab.
def size() -> Nat: ...
def C(i: Nat, a: Nat, b: Nat) -> Real: ...
def s(i: Nat, x: Nat, a: Nat) -> Real: ...
def co(i: Nat) -> Real: ...
def lab(i: Nat) -> Nat: ...
def bent(i: Nat) -> Nat: ...
# States k: 0..3 have three electrons, 4..17 one. Block 0 is the trial function,
# and blocks 1..3 approximate its products with the three kinds of Coulomb term.
def off(k: Nat, b: Nat) -> Nat: ...
def nn(k: Nat) -> Nat: ...
def tt(k: Nat, j: Nat) -> Real: ...
def ww(k: Nat, j: Nat) -> Real: ...
def En(k: Nat) -> Real: ...
def th(k: Nat) -> Real: ...
def cz(k: Nat) -> Real: ...
def eta(k: Nat, t: Nat) -> Real: ...
def beta(k: Nat) -> Real: ...
def cw(k: Nat) -> Real: ...
def al(k: Nat) -> Real: ...
def par(k: Nat) -> Real: ...
def ix(k: Nat, a: Nat, b: Nat, c: Nat) -> Nat: ...
lo = -135.573629977
hi = -135.573580200
PI = pi
one = real(1)
two = real(2)
assert all(C(i,1,0) == C(i,0,1) and C(i,2,0) == C(i,0,2) and C(i,2,1) == C(i,1,2) and 0 < C(i,0,0) and 0 < C(i,0,0)*C(i,1,1)-C(i,0,1)**2
    and (C(i,0,0)*C(i,1,2)-C(i,0,1)*C(i,0,2))**2 < (C(i,0,0)*C(i,1,1)-C(i,0,1)**2)*(C(i,0,0)*C(i,2,2)-C(i,0,2)**2)
    and lab(i) < 3 and (0 < bent(i) or all(s(i,0,a) == 0 and s(i,1,a) == 0 for a in range(3))) for i in range(size()))
def ne(k: Nat) -> Nat:
    return 3 if k < 4 else 1
def ln(k: Nat) -> Nat:
    return off(k,1) - off(k,0)
@table(18)
def mu(k: Nat) -> Real:
    return 1 if k < 4 else 1 - sum(th(j) for j in range(2))
def Z(k: Nat, t: Nat) -> Real:
    return (-12 if t == 0 else -1 if t == 1 else 1) if k < 4 else (-12 - sum(eta(j,0) for j in range(2)) if t == 0 else -1 - sum(eta(j,1) for j in range(2)) if t == 1 else 0)
@table(6,3)
def pm(p: Nat, a: Nat) -> Nat:
    return (a if p == 0 else 2+2*a if p == 1 else 1+2*a if p == 2 else 1+a if p == 3 else 2*a if p == 4 else 2+a) % 3
def ov(d: Real, q: Real) -> Real:
    return exp(-q) / (d * sqrt(d))
def ov0(d: Real, u: Real) -> Real:
    return ov(d, u/d)
def hh(m: Nat, f: Real, e: Real, d: Real, u: Real, dp: Real, up: Real, dq: Real, uq: Real) -> Real:
    q = u/d
    r = ((3 - q - q)*dp + up + up)/d
    return ov(d,q) * (f*r - e if m == 1 else (f*r - e)**2 - 2*f*f*(((3-q-q)*dq + 2*uq) - dp*(r + 2*(up - q*dp)/d))/d)
# Modes: 0,1,2 heat kernels; 3 overlap; 4 kinetic; 5..7 1/r; 8..10 r.
def nodes(k: Nat, m: Nat, d0: Real, d1: Real, d2: Real, d3: Real, n0: Real, n1: Real, n2: Real) -> Real:
    def g0(t: Real) -> Real:
        return ov0(d0+t*(d1+t*(d2+t*d3)), n0+t*(n1+t*n2))
    def g1(t: Real) -> Real:
        a = t*d3
        b = d2+a
        c = d1+t*b
        e = t*n2
        f = n1+e
        return hh(m, mu(k), En(k), d0+t*c, n0+t*f, c+t*(b+a), f+e, 0 if m == 1 else two*b+4*a, two*n2)
    return hh(1, 1, 0, d0, n0, d1, n1, 0, 0) if m == 4 else ww(k,0)*ov0(d0,n0) + sum(ww(k,j+1)*g0(tt(k,j+1)) for j in range(nn(k))) if m == 0 else ww(k,0)*hh(m, mu(k), En(k), d0, n0, d1, n1, two*d2, two*n2) + sum(ww(k,j+1)*g1(tt(k,j+1)) for j in range(nn(k)))
hp = sqrt(pi)/2
def bz(x: Real) -> Real:
    r = sqrt(x)
    return hp*erf(r)/r if 0.00000000000123 < x else boys(0,x)
def pv(m: Nat, v: Real, r: Real) -> Real:
    x = r/v
    return two*bz(x)/sqrt(PI*v) if m < 8 else (exp(-x) + (two*x+one)*bz(x))*sqrt(v/PI)
def Rz(m: Nat) -> Real:
    return -0.046 if m % 3 == 2 else 0.554
# <g_i| . |p g_j>
def raw(k: Nat, m: Nat, i: Nat, j: Nat, p: Nat) -> Real:
    flat = bent(i) + bent(j)
    a = C(i,0,0) + C(j,pm(p,0),pm(p,0))
    b = C(i,0,1) + C(j,pm(p,0),pm(p,1))
    c = C(i,0,2) + C(j,pm(p,0),pm(p,2))
    d = C(i,1,1) + C(j,pm(p,1),pm(p,1))
    e = C(i,1,2) + C(j,pm(p,1),pm(p,2))
    f = C(i,2,2) + C(j,pm(p,2),pm(p,2))
    A = d*f-e*e
    B = c*e-b*f
    G = b*e-c*d
    D = a*f-c*c
    E = b*c-a*e
    F = a*d-b*b
    det = a*A+b*B+c*G
    def dl(x: Nat, u: Nat) -> Real:
        return s(i,x,u) - s(j,x,pm(p,u))
    z0 = dl(2,0)
    z1 = dl(2,1)
    z2 = dl(2,2)
    def ex(u: Nat, v: Nat, x: Real, y: Real) -> Real:
        return x*y if flat == 0 else x*y + dl(0,u)*dl(0,v) + dl(1,u)*dl(1,v)
    m0 = ex(0,0,z0,z0)
    m1 = ex(0,1,z0,z1)
    m2 = ex(0,2,z0,z2)
    m3 = ex(1,1,z1,z1)
    m4 = ex(1,2,z1,z2)
    m5 = ex(2,2,z2,z2)
    n0 = A*m0+D*m3+F*m5+two*(B*m1+G*m2+E*m4)
    def heat(n2: Real, tr: Real) -> Real:
        return nodes(k, m, det, A+D+F, tr, one, n0, tr*n2-(a*m0+d*m3+f*m5+two*(b*m1+c*m2+e*m4)), n2)
    def pot(t: Nat) -> Real:
        u = 1 if t == 0 else 0
        v = 1 if t == 2 else 2
        def ci(x: Nat) -> Real:
            return C(i,x,u)-C(i,x,v) if m % 3 == 1 else C(i,x,t)
        def cj(x: Nat) -> Real:
            return C(j,pm(p,x),pm(p,u))-C(j,pm(p,x),pm(p,v)) if m % 3 == 1 else C(j,pm(p,x),pm(p,t))
        def sh(x: Nat) -> Real:
            return s(i,x,u)-s(i,x,v) if m % 3 == 1 else s(i,x,t) - Rz(m) if x == 2 else s(i,x,t)
        c0 = ci(0)
        c1 = ci(1)
        c2 = ci(2)
        y0 = A*c0+B*c1+G*c2
        y1 = B*c0+D*c1+E*c2
        y2 = G*c0+E*c1+F*c2
        r = sh(2)-(y0*z0+y1*z1+y2*z2)/det
        return pv(m, (y0*cj(0)+y1*cj(1)+y2*cj(2))/det, r*r if flat == 0 else r*r + sum((sh(x)-(y0*dl(x,0)+y1*dl(x,1)+y2*dl(x,2))/det)**2 for x in range(2)))
    return ov0(det,n0) if m == 3 else heat(m0+m3+m5, a+d+f) if m < 5 else ov0(det,n0) * (sum(pot(t) for t in range(3)) if m < 8 else pot(lab(i)))
def k3(k: Nat, m: Nat, i: Nat, j: Nat) -> Real:
    def g(p: Nat) -> Real:
        return raw(k,m,i,j,p) if m < 8 or pm(p,lab(i)) == lab(j) else 0
    return g(0)+g(1)-0.5*(g(2)+g(3)+g(4)+g(5))
def k1(k: Nat, m: Nat, i: Nat, j: Nat) -> Real:
    d = C(i,0,0)+C(j,0,0)
    n0 = sum((s(i,x,0)-s(j,x,0))**2 for x in range(3))
    return ov0(d,n0) if m == 3 else nodes(k,m,d,1,0,0,n0,0,0) if m < 5 else ov0(d,n0)*pv(m, C(i,0,0)*C(j,0,0)/d, sum((s(i,x,0)-C(i,0,0)*(s(i,x,0)-s(j,x,0))/d-(Rz(m) if x == 2 else 0))**2 for x in range(3)))
def ker(k: Nat, m: Nat, i: Nat, j: Nat) -> Real:
    return k3(k,m,i,j) if k < 4 else k1(k,m,i,j)
def bil(k: Nat, m: Nat, a: Nat, b: Nat, c: Nat, d: Nat) -> Real:
    return sum(co(a+i)*sum(co(c+j)*ker(k,m,a+i,c+j) for j in range(d-c)) for i in range(b-a))
def qua(k: Nat, m: Nat, a: Nat, b: Nat) -> Real:
    return sum(co(a+i)*(co(a+i)*ker(k,m,a+i,a+i) + 2*sum(co(a+j)*ker(k,m,a+i,a+j) for j in range(i))) for i in range(b-a))
def mat(k: Nat, l: Nat, m: Nat) -> Real:
    return qua(k,m,off(k,0),off(k,1)) if k == l else bil(k,m,off(k,0),off(k,1),off(l,0),off(l,1)) if l < k and min(k//2,2) == min(l//2,2) else 0
assert all(off(k,b) <= off(k,b+1) and off(k,b+1) <= size() for k in range(18) for b in range(4))
@table(6001)
def gr(i: Nat) -> Real:
    return 10*(1.005**i-1)
assert all(tt(k,0) == 0 and all(0 <= tt(k,j) and 0 <= ww(k,j) for j in range(nn(k)+1)) and 0 <= th(k) and 0 <= cz(k) and all(0 < eta(k,t) for t in range(3))
    and 1 <= (2*th(k)*gr(6000)+cz(k))*ww(k,0) and all(1 <= (2*th(k)*gr(i)+cz(k))*sum(ww(k,j)*exp(-tt(k,j)*gr(i+1)) for j in range(nn(k)+1)) for i in range(6000)) for k in range(18))
# The tables MT and RT use themselves so that their inner loops get all the cores.
@table(1621)
def MT(i: Nat) -> Real:
    return 0 if i == 0 else 0*MT(i-1) + mat((i-1)//90, (i-1)//5 % 18, (i-1) % 5+3)
def M(k: Nat, l: Nat, m: Nat) -> Real:
    return MT(90*max(k,l)+5*min(k,l)+m+1)
def H(k: Nat, l: Nat, e: Real) -> Real:
    return mu(k)*M(k,l,1) - e*M(k,l,0) + sum(Z(k,t)*M(k,l,t+2) for t in range(3))
def ipx(k: Nat, t: Nat) -> Real:
    return bil(k,3,off(k,0),off(k,1),off(k,t+1),off(k,t+2))
def res(k: Nat) -> Real:
    return show(qua(k,0,off(k,1),off(k,4)) + 2*bil(k,1,off(k,0),off(k,1),off(k,1),off(k,4)) + qua(k,2,off(k,0),off(k,1))) + sum(
        show((Z(k,t)**2*M(k,k,t+2) - 2*Z(k,t)*ipx(k,t) + qua(k,t+8,off(k,t+1),off(k,t+2)))/eta(k,t)) for t in range(3))
@table(19)
def RT(i: Nat) -> Real:
    return 0 if i == 0 else 0*RT(i-1) + res(i-1)
# Upper bound.
assert show(H(0,0,hi-20)) < 0
# One electron.
rho = par(0)
kap = par(1)
cc = par(2)
bb = par(3)
CC = par(4)
JJ = par(5)
mub = mu(4) - sum(th(4+k) for k in range(14))
zA = -Z(4,0) + sum(eta(4+k,0) for k in range(14))
zB = -Z(4,1) + sum(eta(4+k,1) + eta(4+k,2) for k in range(14))
@table(14,14)
def S1(k: Nat, l: Nat) -> Real:
    return M(4+k,4+l,0)
@table(14,14)
def MM(k: Nat, j: Nat) -> Real:
    return (En(4+k)-rho if k == j else 0) + beta(j)*S1(j,k)
assert 0 < kap and 0 < cc and 0 <= zA and 0 <= zB and zA/4+zB <= mub*kap and mub*kap**2/2 + rho + sum(cz(4+k) for k in range(14)) + cc <= 0
assert all(0 <= beta(j) and beta(j) <= (bb if j == 0 else 0) + (CC if j < 5 else 0) for j in range(14))
assert psd(14, lambda k, l: H(4+k,4+l,rho) + sum(beta(j)*S1(j,k)*S1(j,l) for j in range(14)) - sum(MM(k,a)*S1(a,b)*MM(l,b) for a in range(14) for b in range(14))/cc - (RT(4+k+1)+0.0000000000001 if k == l else 0))
assert psd(5, lambda k, l: (1 if k == l else 0) - S1(k,l))
# Products of three orbitals, stored as three-electron primitives.
def tri(k: Nat, a: Nat, b: Nat, c: Nat, u: Nat) -> Nat:
    return off(4,0)+a if u == 0 else off(5+k,0)+b if u == 1 else off(4,0)+c
assert all(ix(k,a,b,c) < size() and lab(ix(k,a,b,c)) == 1 and all(C(ix(k,a,b,c),u,v) == (C(tri(k,a,b,c,u),0,0) if u == v else 0) and s(ix(k,a,b,c),v,u) == s(tri(k,a,b,c,u),v,0) for u in range(3) for v in range(3))
    for k in range(4) for a in range(ln(4)) for b in range(ln(5+k)) for c in range(ln(4)))
r12 = sum(co(off(4,0)+a)*sum(co(off(4,0)+c)*sum(co(off(4,0)+d)*sum(co(off(4,0)+e)*raw(0,10,ix(0,a,0,c),ix(0,d,0,e),0) for e in range(ln(4))) for d in range(ln(4))) for c in range(ln(4))) for a in range(ln(4))) / k1(4,3,off(5,0),off(5,0))
def lap(k: Nat) -> Real:
    def g(i: Nat, j: Nat) -> Real:
        return (raw(0,3,i,j,0)+raw(0,3,i,j,1)-raw(0,3,i,j,2)-raw(0,3,i,j,3))/2
    return sum(co(off(4,0)+a)*sum(co(off(5+k,0)+b)*sum(co(off(4,0)+c)*sum(co(off(k,0)+j)*g(ix(k,a,b,c),off(k,0)+j) for j in range(ln(k))) for c in range(ln(4))) for b in range(ln(5+k))) for a in range(ln(4)))
@table(4)
def dd(k: Nat) -> Real:
    return M(k,k,0) if k == 0 else show(M(k,k,0) - 4*al(k)*lap(k) + 2*al(k)**2*S1(0,0)**2*S1(k+1,k+1))
lam = 1 - sum(eta(k,2) for k in range(2))
assert 0 < ln(5) and 0 < k1(4,3,off(5,0),off(5,0)) and 0 < S1(0,0) and S1(0,0) <= 1 and 0 <= JJ and JJ*show(r12) <= S1(0,0)**2 and 0 <= lam and 0 <= CC and lam*JJ+CC <= bb
assert all(0 < cw(k) for k in range(4)) and lo-20 + cz(0) + cz(1) + sum(cw(k) for k in range(4)) <= 3*rho - 2*(bb+CC) + lam*JJ
# Lower bound.
assert psd(4, lambda k, l: show(H(k,l,lo-20) - (RT(k+1)+(En(k)-(lo-20))**2/cw(k)*dd(k)+0.0000000000001 if k == l else 0)))
# States 0,1 are even and 2,3 odd under a half turn about the axis, so the two pairs share one allowance.
def mir(k: Nat, a: Nat) -> Nat:
    return off(k,0) + (a if k < 2 else ln(k)-1-a)
assert all(co(mir(k,a)) == (1 if k < 2 else -1)*co(off(k,0)+a) and all(C(mir(k,a),u,v) == C(off(k,0)+a,u,v) and s(mir(k,a),u,v) == (1 if u == 2 else -1)*s(off(k,0)+a,u,v) for u in range(3) for v in range(3)) for k in range(4) for a in range(ln(k)))
assert th(2)+th(3) <= th(0)+th(1) and cz(2)+cz(3) <= cz(0)+cz(1) and all(eta(2,t)+eta(3,t) <= eta(0,t)+eta(1,t) for t in range(3))
```

The certificate's arrays, by value or by size: size = 41555; C: 41555 × 3 × 3; s: 41555 × 3 × 3; co: 41555; lab: 41555; bent: 41555; off: 18 × 5; nn = [4, 5, 3, 3, 10, 10, 10, 10, 10, 10, 10, 10, 10, 10, 10, 10, 10, 10]; tt: 18 × 11; ww: 18 × 11; En: 18; th: 18; cz: 18; eta: 18 × 3; beta: 14; cw = [0.012, 0.20189612766087184, 0.059901371143513196, 0.059901371143513196]; al = [0.0, 0.6731324843883227, 0.6942087273145954, 0.6942087273145954]; par = [-10.297942912286054, 4.196225760243948, 1.6229770586682317, 53.20123052817091, 11.398590125157133, 5.547617052188492]; ix: 4 × 15 × 40 × 15.

The calls to `show` printed:

```text
[1.716386603151416310869863e-5 +/- 3.32e-9]
[4.263058649958658512819706e-6 +/- 2.79e-13]
[6.790103027750945279367492e-6 +/- 2.71e-12]
[2.062877436515009321738034e-5 +/- 1.57e-9]
[0.2394386374751665168476075 +/- 1.56e-7]
[0.02838522498934006035077062 +/- 1.15e-11]
[0.04321125294680573296026609 +/- 1.20e-10]
[0.1912056524538456869777292 +/- 2.28e-8]
[0.07711935897854018698521859 +/- 3.89e-8]
[0.01550722260536768086766282 +/- 1.44e-12]
[0.01085580043382577630447540 +/- 8.91e-12]
[0.1362800287887182548729470 +/- 7.82e-9]
[0.07711935897854018698521859 +/- 3.89e-8]
[0.01550722260536768086766282 +/- 1.44e-12]
[0.01085580043382577630447540 +/- 8.91e-12]
[0.1362800287887182548729470 +/- 7.82e-9]
[4.615456271356864973899185e-5 +/- 2.64e-9]
[0.001853445257813824284782534 +/- 7.86e-11]
0
[0.001750464985139643658840214 +/- 3.03e-11]
…
[0.09297002949394143097965049 +/- 9.98e-16]
[0.03528134471258420639576750 +/- 3.72e-15]
[0.03528134471258420639576750 +/- 3.72e-15]
[0.1801492652042573344429955 +/- 1.28e-18]
[7.217657075439746355859968e-7 +/- 4.89e-9]
[5.531894827376935067086983e-8 +/- 6.71e-12]
[5.531894827376935067086983e-8 +/- 6.71e-12]
[0.006379274003347726708715304 +/- 1.78e-7]
0
0
0
0
[0.01375821226571666288946566 +/- 4.67e-8]
0
0
0
0
[-4.24795705e-32 +/- 9.25e-12]
[-4.24795705e-32 +/- 9.25e-12]
[0.01375821226571666288946566 +/- 4.67e-8]
```

## Proof

Comments that start with `-->` or `/->` are Lean's own output: what is new in the first goal and its hypotheses before the next tactic, apart from very long entries. In them, … is a subterm that hasn't changed since that goal or hypothesis was last shown.

```lean
noncomputable section open MeasureTheory Finset Real Filter Topology SchwartzMap LineDeriv set_option maxHeartbeats 400000section
abbrev XX (n : ℕ) := Fin n → Space
abbrev Sch (n : ℕ) := 𝓢(XX n, ℝ)
abbrev BF (n : ℕ) := Sch n →ₗ[ℝ] Sch n →ₗ[ℝ] ℝ
variable {n : ℕ}
instance haarXX : (volume : Measure (XX n)).IsAddHaarMeasure := Measure.pi.isAddHaarMeasure _
def Adm (f : XX n → ℝ) := ∀ h : Sch n, Integrable fun x => f x * h x
lemma Adm.i {f : XX n → ℝ} (h : Adm f) (u v : Sch n) : Integrable fun x => f x * (u x * v x) := by
  simpa [smulLeftCLM_apply_apply u.hasTemperateGrowth] using h (smulLeftCLM ℝ u v)
open Classical in
def wf (f : XX n → ℝ) : BF n := if h : Adm f then LinearMap.mk₂ ℝ (fun u v => ∫ x, f x * (u x * v x))
  (fun u v w => by rw [← integral_add (h.i _ _) (h.i _ _)]; congr 1; ext x; simp; /-> x : XX n  ⊢ f x * ((u x + v x) * w x) = f x * (u x * w x) + f x * (v x * w x) -/ ring)
  (fun u v w => by rw [← integral_smul]; congr 1; ext x; simp; /-> x : XX n  ⊢ f x * (u * v x * w x) = u * (f x * (v x * w x)) -/ ring)
  (fun u v w => by rw [← integral_add (h.i _ _) (h.i _ _)]; congr 1; ext x; simp; /-> x : XX n  ⊢ f x * (u x * (v x + w x)) = f x * (u x * v x) + f x * (u x * w x) -/ ring)
  (fun u v w => by rw [← integral_smul]; congr 1; ext x; simp; ring) else 0
lemma Adm.e {f : XX n → ℝ} (h : Adm f) (u v : Sch n) : wf f u v = ∫ x, f x * (u x * v x) := by
  simp [wf, h]
lemma wf_symm (f : XX n → ℝ) (u v : Sch n) : wf f u v = wf f v u := by
  by_cases h : Adm f <;> simp [wf, h, mul_comm]
lemma wf_pos {f : XX n → ℝ} (hf : ∀ x, 0 ≤ f x) (u : Sch n) : 0 ≤ wf f u u := by
  by_cases h : Adm f
  --> h : Adm f
  · rw [h.e]; /-> ⊢ 0 ≤ ∫ (x : XX n), f x * (u x * u x) -/ exact integral_nonneg fun x => mul_nonneg (hf x) (mul_self_nonneg _)
  --> h : ¬Adm f
  · simp [wf, h]
lemma adm_of {f g : XX n → ℝ} (hg : g.HasTemperateGrowth) (hf : Continuous f) (h : ∀ x, |f x| ≤ |g x|) : Adm f := fun u => by
  --> ⊢ Integrable (fun x => f x * u x) volume
  refine (smulLeftCLM ℝ g u).integrable.mono (by fun_prop) (.of_forall fun x => ?_)
  --> x : XX n  ⊢ ‖f x * u x‖ ≤ ‖((smulLeftCLM ℝ g) u) x‖
  simp only [smulLeftCLM_apply_apply hg, smul_eq_mul, norm_mul]; gcongr ?_ * _; /-> ⊢ ‖f x‖ ≤ ‖g x‖ -/ exact h x
lemma adm1 : Adm (fun _ : XX n => 1) := fun u => by simpa using u.integrable
def ip : BF n := wf fun _ => 1
lemma ip_e (u v : Sch n) : ip u v = ∫ x, u x * v x := by simp [ip, adm1.e]
lemma ip_i (u v : Sch n) : Integrable fun x => u x * v x := by simpa using adm1.i u v
lemma ip_symm (u v : Sch n) : ip u v = ip v u := wf_symm ..
lemma ip_pos (u : Sch n) : 0 ≤ ip u u := wf_pos (by simp) u
def ev (i : Fin n) (k : Fin 3) : XX n := Pi.single i (EuclideanSpace.single k 1)
def Kin : BF n := (1/2:ℝ) • ∑ i : Fin n, ∑ k, (ip (n := n)).compl₁₂ (lineDerivOpCLM ℝ (Sch n) (ev i k)).toLinearMap (lineDerivOpCLM ℝ (Sch n) (ev i k)).toLinearMap
lemma Kin_e (u v : Sch n) : Kin u v = 1/2 * ∑ i, ∑ k, ip (∂_{(ev i k : XX n)} u) (∂_{(ev i k : XX n)} v) := by simp [Kin]
lemma Kin_symm (u v : Sch n) : Kin u v = Kin v u := by simp only [Kin_e, ip_symm (∂_{_} u)]
lemma Kin_pos (u : Sch n) : 0 ≤ Kin u u := by
  rw [Kin_e]; /-> ⊢ 0 ≤ 1 / 2 * ∑ i, ∑ k, (ip (∂_{ev i k} u)) (∂_{ev i k} u) -/ exact mul_nonneg (by norm_num) (sum_nonneg fun _ _ => sum_nonneg fun _ _ => ip_pos _)

/-- `f` is integrable with integral `a`. -/
def HI {α} [MeasureSpace α] (f : α → ℝ) (a : ℝ) := Integrable f ∧ ∫ x, f x = a
section
variable {α : Type*} [MeasureSpace α] {f g : α → ℝ} {a b : ℝ}
lemma HI.add (h : HI f a) (k : HI g b) : HI (fun x => f x + g x) (a+b) := ⟨h.1.add k.1, by rw [integral_add h.1 k.1, h.2, k.2]⟩
lemma HI.sub (h : HI f a) (k : HI g b) : HI (fun x => f x - g x) (a-b) := ⟨h.1.sub k.1, by rw [integral_sub h.1 k.1, h.2, k.2]⟩
lemma HI.mul (h : HI f a) (c : ℝ) : HI (fun x => c * f x) (c*a) := ⟨h.1.const_mul c, by rw [integral_const_mul, h.2]⟩
lemma HI.sum {ι} (s : Finset ι) {f : ι → α → ℝ} {a : ι → ℝ} (h : ∀ i, HI (f i) (a i)) : HI (fun x => ∑ i ∈ s, f i x) (∑ i ∈ s, a i) := …  -- left out, as it's much like another proof
lemma HI.le (h : HI f a) (k : HI g b) (l : ∀ᵐ x, f x ≤ g x) : a ≤ b := h.2 ▸ k.2 ▸ integral_mono_ae h.1 k.1 l
lemma HI.eq (h : HI f a) (k : HI g b) (l : ∀ᵐ x, f x = g x) : a = b := h.2 ▸ k.2 ▸ integral_congr_ae l
lemma HI.cg (h : HI f a) (l : ∀ x, f x = g x) : HI g a := funext l ▸ h
lemma hi (h : Integrable f) : HI f (∫ x, f x) := ⟨h, rfl⟩
end
lemma Adm.h {f : XX n → ℝ} (h : Adm f) (u v : Sch n) : HI (fun x => f x * (u x * v x)) (wf f u v) := ⟨h.i u v, (h.e u v).symm⟩
lemma ip_h (u v : Sch n) : HI (fun x => u x * v x) (ip u v) := ⟨ip_i u v, (ip_e u v).symm⟩

def ins (i : Fin (n+1)) : Space × XX n ≃ᵐ XX (n+1) := (MeasurableEquiv.piFinSuccAbove (fun _ => Space) i).symm
lemma ins_e (i : Fin (n+1)) (p : Space × XX n) : ins i p = i.insertNth p.1 p.2 := rfl
lemma ins_mp (i : Fin (n+1)) : MeasurePreserving (ins i) (volume.prod volume) volume := (volume_preserving_piFinSuccAbove _ i).symm _
lemma ins_i (i : Fin (n+1)) {f : XX (n+1) → ℝ} : Integrable (fun p => f (ins i p)) (volume.prod volume) ↔ Integrable f :=
  (ins_mp i).integrable_comp_emb (ins i).measurableEmbedding
def rr (w : Fin n → ℝ) (R : Space) (x : XX n) : ℝ := ‖∑ i, w i • x i - R‖
@[fun_prop] lemma rr_c (w : Fin n → ℝ) (R) : Continuous (rr w R) := by unfold rr; /-> ⊢ Continuous fun x => ‖∑ i, w i • x i - R‖ -/ fun_prop
lemma rr_0 (w : Fin n → ℝ) (R x) : 0 ≤ rr w R x := norm_nonneg _
lemma rr_ins {w : Fin (n+1) → ℝ} {i} (h : w i = 1) (R z y) : rr w R (ins i (z,y)) = ‖z - (R - ∑ j, w (i.succAbove j) • y j)‖ := by
  simp [rr, ins_e, Fin.sum_univ_succAbove _ i, h, sub_sub_eq_add_sub]
lemma rr_ae {w : Fin n → ℝ} (h : ∃ i, w i = 1) (R) : ∀ᵐ x, 0 < rr w R x := by
  obtain ⟨i, h⟩ := h
  --> i : Fin n;  h : w i = 1
  cases n with | zero => exact i.elim0 | succ n => ?_
  --> w : Fin (n + 1) → ℝ;  i : Fin (n + 1)  ⊢ ∀ᵐ (x : XX (n + 1)), 0 < rr w R x
  have m : MeasurableSet {p : Space × XX n | 0 < rr w R (ins i p)} := measurableSet_lt (by fun_prop) (by fun_prop)
  rw [← (ins_mp i).map_eq, (ins i).measurableEmbedding.ae_map_iff, Measure.ae_prod_iff_ae_ae m, Measure.ae_ae_comm m]
  --> ⊢ ∀ᵐ (y : XX n) (x : Space), 0 < rr w R ((ins i) (x, y))
  refine .of_forall fun y => ?_
  --> y : XX n  ⊢ ∀ᵐ (x : Space), 0 < rr w R ((ins i) (x, y))
  simp only [rr_ins h, norm_pos_iff, sub_ne_zero]; /-> ⊢ ∀ᵐ (x : Space), x ≠ R - ∑ j, w (i.succAbove j) • y j -/ exact Measure.ae_ne _ _
lemma adm_r (w : Fin n → ℝ) (R) : Adm (rr w R) := by
  have : (fun x : XX n => ∑ i, w i • x i - R).HasTemperateGrowth :=
    .sub (.sum fun i _ => (w i • ContinuousLinearMap.proj (R := ℝ) (φ := fun _ : Fin n => Space) i).hasTemperateGrowth) (.const _)
  refine adm_of (g := fun x => rr w R x ^ 2 + 1) (((Function.hasTemperateGrowth_norm_sq Space).comp this).add (.const 1)) (rr_c _ _) fun x => ?_
  --> x : XX n  ⊢ |rr w R x| ≤ |rr w R x ^ 2 + 1|
  have := rr_0 w R x
  --> this : 0 ≤ rr w R x
  exact abs_le_abs_of_nonneg this (by nlinarith)
lemma inv_split : ∃ g : Space → ℝ, Integrable g ∧ (∀ x, 0 ≤ g x) ∧ Measurable g ∧ ∀ x, ‖x‖⁻¹ ≤ g x + 1 := by
  refine ⟨(Metric.ball 0 1).indicator fun x => ‖x‖⁻¹, ?_, Set.indicator_nonneg (by simp), .indicator (by fun_prop) measurableSet_ball, fun x => ?_⟩
  --> ⊢ Integrable ((Metric.ball 0 1).indicator fun x => ‖x‖⁻¹) volume
  · rw [integrable_indicator_iff measurableSet_ball]
    --> ⊢ IntegrableOn (fun x => ‖x‖⁻¹) (Metric.ball 0 1) volume
    exact integrableOn_ball_of_norm_le_rpow (C := 1) (α := 1) (by simp) (by simp) (by simp [rpow_neg_one]) (Measurable.aestronglyMeasurable (by fun_prop))
  --> x : Space  ⊢ ‖x‖⁻¹ ≤ (Metric.ball 0 1).indicator (fun x => ‖x‖⁻¹) x + 1
  · by_cases h : ‖x‖ < 1 <;> simp [h]; /-> h : ¬‖x‖ < 1  ⊢ ‖x‖⁻¹ ≤ 1 -/ exact inv_le_one_of_one_le₀ (not_lt.1 h)
lemma adm_v {w : Fin n → ℝ} (h : ∃ i, w i = 1) (R) : Adm fun x => (rr w R x)⁻¹ := fun u => by
  --> ⊢ Integrable (fun x => (fun x => (rr w R x)⁻¹) x * u x) volume
  obtain ⟨i, h⟩ := h
  --> i : Fin n;  h : w i = 1
  cases n with | zero => exact i.elim0 | succ n => ?_
  --> w : Fin (n + 1) → ℝ;  u : Sch (n + 1);  i : Fin (n + 1)
  obtain ⟨g, gi, g0, gm, gl⟩ := inv_split
  --> g : Space → ℝ;  gi : Integrable g volume;  g0 : ∀ (x : Space), 0 ≤ g x;  gm : Measurable g
  --> gl : ∀ (x : Space), ‖x‖⁻¹ ≤ g x + 1
  obtain ⟨m, hm⟩ := Measure.HasTemperateGrowth.exists_integrable (μ := (volume : Measure (XX n)))
  --> m : ℕ;  hm : Integrable (fun x => (1 + ‖x‖) ^ (-↑m)) volume
  obtain ⟨C, hC⟩ : ∃ C, ∀ x, (1+‖x‖)^m * ‖u x‖ ≤ C := ⟨_, fun x => by
    --> x : XX (n + 1)  ⊢ (1 + ‖x‖) ^ m * ‖u x‖ ≤ ?m.133
    have := one_add_le_sup_seminorm_apply (𝕜 := ℝ) (m := (m,0)) le_rfl le_rfl u x
    --> this : (1 + ‖x‖) ^ (m, 0).1 * ‖iteratedFDeriv ℝ (m, 0).2 (⇑u) x‖ ≤ 2 ^ (m, 0).1 * ((Iic (m, 0)).sup fun m => SchwartzMap.seminorm ℝ m.1 m.2) u
    rw [norm_iteratedFDeriv_zero] at this; /-> this : (1 + ‖x‖) ^ (m, 0).1 * ‖u x‖ ≤ 2 ^ (m, 0).1 * ((Iic (m, 0)).sup fun m => SchwartzMap.seminorm ℝ m.1 m.2) u -/ exact this⟩
  simp only [rpow_neg_natCast, zpow_neg, zpow_natCast] at hm
  --> hm : Integrable (fun x => ((1 + ‖x‖) ^ m)⁻¹) volume
  have I : Integrable (fun p : Space × XX n => g (p.1 - (R - ∑ j, w (i.succAbove j) • p.2 j)) * (C * ((1+‖p.2‖)^m)⁻¹)) (volume.prod volume) := by
    rw [integrable_prod_iff' (Measurable.aestronglyMeasurable (by fun_prop))]
    --> ⊢ (∀ᵐ (y : XX n), Integrable (fun x => g ((x, y).1 - (R - ∑ j, w (i.succAbove j) • (x, y).2 j)) * (C * ((1 + ‖(x, y).2‖) ^ m)⁻¹)) volume) ∧ Integrable (fun y => ∫ (x : Space), ‖g ((x, y).1 - (R - ∑ j, w (i.succAbove j) • (x, y).2 j)) * (C * ((1 + ‖(x, y).2‖) ^ m)⁻¹)‖) volume
    refine ⟨.of_forall fun y => by dsimp only; exact (gi.comp_sub_right _).mul_const _, ?_⟩
    --> ⊢ Integrable (fun y => ∫ (x : Space), ‖g ((x, y).1 - (R - ∑ j, w (i.succAbove j) • (x, y).2 j)) * (C * ((1 + ‖(x, y).2‖) ^ m)⁻¹)‖) volume
    simp only [norm_mul (g _), integral_mul_const, integral_sub_right_eq_self (fun x => ‖g x‖)]
    --> ⊢ Integrable (fun y => (∫ (x : Space), ‖g x‖ ∂volume) * ‖C * ((1 + ‖y‖) ^ m)⁻¹‖) volume
    exact (hm.const_mul C).norm.const_mul _
  rw [← ins_i i]
  --> ⊢ Integrable (fun p => (fun x => (rr w R x)⁻¹) ((ins i) p) * u ((ins i) p)) (volume.prod volume)
  have := u.continuous
  --> this : Continuous ⇑u
  refine (I.add ((ins_i i).2 u.integrable.norm)).mono' (Measurable.aestronglyMeasurable (by fun_prop)) (.of_forall fun ⟨z,y⟩ => ?_)
  --> x✝ : Space × XX n;  z : Space;  y : XX n
  --> ⊢ ‖(fun x => (rr w R x)⁻¹) ((ins i) (z, y)) * u ((ins i) (z, y))‖ ≤ ((fun p => g (p.1 - (R - ∑ j, w (i.succAbove j) • p.2 j)) * (C * ((1 + ‖p.2‖) ^ m)⁻¹)) + fun p => ‖u ((ins i) p)‖) (z, y)
  have a : ‖y‖ ≤ ‖ins i (z,y)‖ := (pi_norm_le_iff_of_nonneg (norm_nonneg _)).2 fun j => by simpa [ins_e] using norm_le_pi_norm (ins i (z,y)) (i.succAbove j)
  have b : ‖u (ins i (z,y))‖ ≤ C * ((1+‖y‖)^m)⁻¹ := by
    rw [le_mul_inv_iff₀' (by positivity)]; refine le_trans ?_ (hC (ins i (z,y))); /-> ⊢ (1 + ‖y‖) ^ m * ‖u ((ins i) (z, y))‖ ≤ (1 + ‖(ins i) (z, y)‖) ^ m * ‖u ((ins i) (z, y))‖ -/ gcongr
  simp only [rr_ins h, norm_mul, norm_inv, norm_norm, Pi.add_apply]
  --> ⊢ ‖z - (R - ∑ j, w (i.succAbove j) • y j)‖⁻¹ * ‖u ((ins i) (z, y))‖ ≤ g (z - (R - ∑ j, w (i.succAbove j) • y j)) * (C * ((1 + ‖y‖) ^ m)⁻¹) + ‖u ((ins i) (z, y))‖
  generalize z - _ = t
  --> t : Space  ⊢ ‖t‖⁻¹ * ‖u ((ins i) (z, y))‖ ≤ g t * (C * ((1 + ‖y‖) ^ m)⁻¹) + ‖u ((ins i) (z, y))‖
  nlinarith [gl t, g0 t, norm_nonneg (u (ins i (z,y)))]

def pe (σ : Equiv.Perm (Fin n)) : XX n ≃L[ℝ] XX n := (LinearEquiv.funCongrLeft ℝ Space σ).toContinuousLinearEquiv
lemma pe_e (σ : Equiv.Perm (Fin n)) (x) : pe σ x = x ∘ σ := rfl
def act (σ : Equiv.Perm (Fin n)) : Sch n →ₗ[ℝ] Sch n := (compCLMOfContinuousLinearEquiv ℝ (pe σ.symm)).toLinearMap
lemma act_e (σ : Equiv.Perm (Fin n)) (u x) : act σ u x = u (x ∘ σ.symm) := rfl
lemma act_c (σ : Equiv.Perm (Fin n)) (u) (x : XX n) : act σ u (x ∘ σ) = u x := by simp [act_e, Function.comp_assoc]
lemma act_act (σ τ : Equiv.Perm (Fin n)) (u) : act σ (act τ u) = act (τ*σ) u := rfl
lemma act_one (u : Sch n) : act 1 u = u := rfl
lemma int_perm {F} [NormedAddCommGroup F] [NormedSpace ℝ F] (σ : Equiv.Perm (Fin n)) (f : XX n → F) : ∫ x : XX n, f (x ∘ σ) = ∫ x, f x :=
  ((volume_measurePreserving_piCongrLeft (fun _ => Space) σ).symm _).integral_comp' f
lemma wf_act {f g : XX n → ℝ} (hf : Adm f) (hg : Adm g) (σ : Equiv.Perm (Fin n)) (h : ∀ x, f (x ∘ σ) = g x) (u v) : wf f (act σ u) (act σ v) = wf g u v := by
  rw [hf.e, hg.e, ← int_perm σ]; /-> ⊢ ∫ (x : XX n), f (x ∘ ⇑σ) * (((act σ) u) (x ∘ ⇑σ) * ((act σ) v) (x ∘ ⇑σ)) = ∫ (x : XX n), g x * (u x * v x) -/ simp only [act_c, h]
lemma ip_act (σ : Equiv.Perm (Fin n)) (u v) : ip (act σ u) (act σ v) = ip u v := wf_act adm1 adm1 σ (fun _ => rfl) u v
lemma d_act (σ : Equiv.Perm (Fin n)) (u : Sch n) (i k) : ∂_{(ev i k : XX n)} (act σ u) = act σ (∂_{ev (σ i) k} u) := by
  have : pe σ.symm (ev i k) = ev (σ i) k := by funext j; /-> j : Fin n  ⊢ (pe (Equiv.symm σ)) (ev i k) j = ev (σ i) k j -/ simp [pe_e, ev, Pi.single_apply, Equiv.symm_apply_eq]
  rw [← this]; /-> ⊢ ∂_{ev i k} ((act σ) u) = (act σ) (∂_{(pe (Equiv.symm σ)) (ev i k)} u) -/ exact lineDerivOp_compCLMOfContinuousLinearEquiv ..
def Kin1 (i : Fin n) (u : Sch n) : ℝ := 1/2 * ∑ k, ip (∂_{ev i k} u) (∂_{ev i k} u)
lemma Kin1_act (σ : Equiv.Perm (Fin n)) (u i) : Kin1 i (act σ u) = Kin1 (σ i) u := by simp only [Kin1, d_act, ip_act]
lemma Kin_1 (u : Sch n) : Kin u u = ∑ i, Kin1 i u := by rw [Kin_e, mul_sum]; /-> ⊢ ∑ i, 1 / 2 * ∑ k, (ip (∂_{ev i k} u)) (∂_{ev i k} u) = ∑ i, Kin1 i u -/ rfl

lemma mp_unc {ι κ} [Fintype ι] [Fintype κ] : MeasurePreserving (fun (x : ι → κ → ℝ) (p : ι × κ) => x p.1 p.2) := by
  refine ⟨by fun_prop, (Measure.pi_eq fun s hs => ?_).symm⟩
  --> s : ι × κ → Set ℝ;  hs : ∀ (i : ι × κ), MeasurableSet (s i)
  --> ⊢ (Measure.map (fun x p => x p.1 p.2) volume) (Set.univ.pi s) = ∏ i, volume (s i)
  rw [Measure.map_apply (by fun_prop) (.univ_pi hs)]
  --> ⊢ volume ((fun x p => x p.1 p.2) ⁻¹' Set.univ.pi s) = ∏ i, volume (s i)
  have : (fun (x : ι → κ → ℝ) (p : ι × κ) => x p.1 p.2) ⁻¹' Set.univ.pi s = Set.univ.pi fun i => Set.univ.pi fun k => s (i,k) := by ext; /-> x✝ : ι → κ → ℝ  ⊢ x✝ ∈ (fun x p => x p.1 p.2) ⁻¹' Set.univ.pi s ↔ x✝ ∈ Set.univ.pi fun i => Set.univ.pi fun k => s (i, k) -/ simp
  simp only [this, volume_pi_pi, Fintype.prod_prod_type]
lemma mp_flat : MeasurePreserving (fun (x : XX n) (p : Fin n × Fin 3) => x p.1 p.2) :=
  mp_unc.comp (volume_preserving_pi fun _ => PiLp.volume_preserving_ofLp (Fin 3))
def trn : XX n ≃L[ℝ] (Fin 3 → Fin n → ℝ) := LinearEquiv.toContinuousLinearEquiv
  { toFun := fun x k i => x i k, invFun := fun y i => WithLp.toLp 2 fun k => y k i, map_add' := fun _ _ => rfl, map_smul' := fun _ _ => rfl }
lemma int_cart {K} [RCLike K] (f : Fin 3 → (Fin n → ℝ) → K) : ∫ x : XX n, ∏ k, f k (fun i => x i k) = ∏ k, ∫ y, f k y := by
  have a : MeasurePreserving (MeasurableEquiv.curry (Fin 3) (Fin n) ℝ).symm := mp_unc
  have b := (volume_measurePreserving_piCongrLeft (fun _ => ℝ) (Equiv.prodComm (Fin 3) (Fin n))).symm _
  --> b : MeasurePreserving (⇑(MeasurableEquiv.piCongrLeft (fun x => ℝ) (Equiv.prodComm (Fin 3) (Fin n))).symm) volume volume
  have : MeasurePreserving (trn (n := n)).toHomeomorph.toMeasurableEquiv := (a.symm _).comp (b.comp mp_flat)
  rw [← integral_fintype_prod_volume_eq_prod, ← this.integral_comp']; /-> ⊢ … = ∫ (x : XX n), ∏ i, f i (trn.toHomeomorph.toMeasurableEquiv x i) ∂volume -/ rfl
abbrev EE (n : ℕ) := EuclideanSpace ℝ (Fin n × Fin 3)
def fl : XX n ≃L[ℝ] EE n := LinearEquiv.toContinuousLinearEquiv
  { toFun := fun x => WithLp.toLp 2 fun p => x p.1 p.2, invFun := fun y i => WithLp.toLp 2 fun k => y (i,k), map_add' := fun _ _ => rfl, map_smul' := fun _ _ => rfl }
lemma fl_e (x : XX n) (p) : fl x p = x p.1 p.2 := rfl
lemma int_fl {F} [NormedAddCommGroup F] [NormedSpace ℝ F] (f : EE n → F) : ∫ x, f (fl x) = ∫ x, f x := by
  have : MeasurePreserving (fl (n := n)).toHomeomorph.toMeasurableEquiv := (PiLp.volume_preserving_toLp _).comp mp_flat
  exact this.integral_comp' f
def dt (x y : XX n) : ℝ := ∑ i, ∑ k, x i k * y i k
lemma fl_in (x y : XX n) : inner ℝ (fl x) (fl y) = dt x y := by simp [PiLp.inner_apply, fl_e, dt, Fintype.sum_prod_type, mul_comm]
lemma dt_p (σ : Equiv.Perm (Fin n)) (x y : XX n) : dt (x ∘ σ) (y ∘ σ) = dt x y := Equiv.sum_comp σ fun i => ∑ k, x i k * y i k
section
open FourierTransform
def cx : Sch n →L[ℝ] 𝓢(EE n, ℂ) := (postcompCLM Complex.ofRealCLM).comp (compCLMOfContinuousLinearEquiv ℝ fl.symm)
lemma cx_e (u : Sch n) (x) : cx u x = u (fl.symm x) := rfl
def Ft : Sch n →L[ℝ] 𝓢(XX n, ℂ) := (compCLMOfContinuousLinearEquiv ℝ fl).comp ((fourierTransformCLM ℝ).comp cx)
lemma Ft_0 (u : Sch n) (x) : Ft u x = 𝓕 (cx u) (fl x) := rfl
lemma Ft_e (u : Sch n) (y) : Ft u y = ∫ x, Complex.exp ((-2*π*dt x y : ℝ) * Complex.I) * u x := by
  rw [Ft_0, fourier_coe, fourier_eq', ← int_fl]; /-> ⊢ ∫ (x : XX n), Complex.exp (↑(-2 * π * inner ℝ (fl x) (fl y)) * Complex.I) • (cx u) (fl x) = … -/ simp only [fl_in, cx_e, fl.symm_apply_apply, smul_eq_mul]
lemma Ft_d (u : Sch n) (i k y) : Ft (∂_{(ev i k : XX n)} u) y = 2*π*Complex.I * (y i k * Ft u y) := by
  have : cx (∂_{(ev i k : XX n)} u) = ∂_{fl (ev i k)} (cx u) := by
    ext x
    --> x : EE n  ⊢ (cx (∂_{ev i k} u)) x = (∂_{fl (ev i k)} (cx u)) x
    have h : HasFDerivAt (cx u) _ x := Complex.ofRealCLM.hasFDerivAt.comp x ((u.hasFDerivAt _).comp x fl.symm.hasFDerivAt)
    --> h : HasFDerivAt (⇑(cx u)) (Complex.ofRealCLM ∘SL fderiv ℝ (⇑u) (↑fl.symm x) ∘SL ↑fl.symm) x
    simp [cx_e, lineDerivOp_apply_eq_fderiv, h.fderiv]
  --> this : cx (∂_{ev i k} u) = ∂_{fl (ev i k)} (cx u)
  have e : dt y (ev i k) = y i k := by
    rw [dt, sum_eq_single i] <;> simp +contextual [ev]
  rw [Ft_0, this, fourier_lineDerivOp_eq]
  --> ⊢ ((2 * ↑π * Complex.I) • (smulLeftCLM ℂ fun x => inner ℝ x (fl (ev i k))) (𝓕 (cx u))) (fl y) = …
  simp [smulLeftCLM_apply_apply (Function.hasTemperateGrowth_inner_left _), fl_in, e, Ft_0]
lemma Ft_p (u v : Sch n) : ∫ x, inner ℂ (Ft u x) (Ft v x) = (ip u v : ℝ) := by
  have := integral_inner_fourier_fourier (cx u) (cx v)
  --> this : ∫ (ξ : EE n), inner ℂ ((𝓕 (cx u)) ξ) ((𝓕 (cx v)) ξ) = ∫ (x : EE n), inner ℂ ((cx u) x) ((cx v) x)
  rw [← int_fl, ← int_fl] at this
  --> this : ∫ (x : XX n), inner ℂ ((𝓕 (cx u)) (fl x)) ((𝓕 (cx v)) (fl x)) = ∫ (x : XX n), inner ℂ ((cx u) (fl x)) ((cx v) (fl x))
  refine this.trans ?_
  --> ⊢ ∫ (x : XX n), inner ℂ ((cx u) (fl x)) ((cx v) (fl x)) = ↑((ip u) v)
  rw [ip_e, ← integral_complex_ofReal]; /-> ⊢ ∫ (x : XX n), inner ℂ ((cx u) (fl x)) ((cx v) (fl x)) = ∫ (x : XX n), ↑(u x * v x) -/ simp [cx_e, mul_comm]
end
def Fr : Sch n →ₗ[ℝ] Sch n := ((postcompCLM Complex.reCLM).comp Ft).toLinearMap
def Fi : Sch n →ₗ[ℝ] Sch n := ((postcompCLM Complex.imCLM).comp Ft).toLinearMap
lemma Fr_e (u : Sch n) (x) : Fr u x = (Ft u x).re := rfl
lemma Fi_e (u : Sch n) (x) : Fi u x = (Ft u x).im := rfl
def kp (x : XX n) := π^2 * dt x x
lemma kp_e (x : XX n) : kp x = π^2 * ‖fl x‖^2 := by rw [kp, ← fl_in, real_inner_self_eq_norm_sq]
lemma kp_0 (x : XX n) : 0 ≤ kp x := by rw [kp_e]; /-> ⊢ 0 ≤ π ^ 2 * ‖fl x‖ ^ 2 -/ positivity
@[fun_prop] lemma kp_c : Continuous (kp (n := n)) := by unfold kp dt; /-> ⊢ Continuous fun x => π ^ 2 * ∑ i, ∑ k, (x i).ofLp k * (x i).ofLp k -/ fun_prop
lemma ek_le {t : ℝ} (h : 0 ≤ t) (x : XX n) : rexp (-t * kp x) ≤ 1 := exp_le_one_iff.2 (by nlinarith [kp_0 x])
lemma adm_k (j : ℕ) (t : ℝ) : Adm fun x : XX n => kp x ^ j * rexp (-|t| * kp x) := by
  refine adm_of (g := fun x => kp x ^ j) ?_ (by fun_prop) fun x => ?_
  --> ⊢ Function.HasTemperateGrowth fun x => kp x ^ j
  · simp only [kp_e]; /-> ⊢ Function.HasTemperateGrowth fun x => (π ^ 2 * ‖fl x‖ ^ 2) ^ j -/ exact ((Function.HasTemperateGrowth.const _).mul ((Function.hasTemperateGrowth_norm_sq _).comp fl.hasTemperateGrowth)).pow j
  --> x : XX n  ⊢ |kp x ^ j * rexp (-|t| * kp x)| ≤ |kp x ^ j|
  · rw [abs_mul, abs_exp]; /-> ⊢ |kp x ^ j| * rexp (-|t| * kp x) ≤ |kp x ^ j| -/ exact mul_le_of_le_one_right (abs_nonneg _) (ek_le (abs_nonneg _) x)
def Hm (j : ℕ) (t : ℝ) : BF n := (wf fun x => kp x ^ j * rexp (-|t| * kp x)).compl₁₂ Fr Fr + (wf fun x => kp x ^ j * rexp (-|t| * kp x)).compl₁₂ Fi Fi
def FP (u v : Sch n) (x : XX n) := Fr u x * Fr v x + Fi u x * Fi v x
lemma Hm_h (j t) (u v : Sch n) : HI (fun x => kp x ^ j * rexp (-|t| * kp x) * FP u v x) (Hm j t u v) :=
  (((adm_k j t).h (Fr u) (Fr v)).add ((adm_k j t).h (Fi u) (Fi v))).cg fun x => by unfold FP; /-> ⊢ kp x ^ j * rexp (-|t| * kp x) * ((Fr u) x * (Fr v) x) + kp x ^ j * rexp (-|t| * kp x) * ((Fi u) x * (Fi v) x) = kp x ^ j * rexp (-|t| * kp x) * ((Fr u) x * (Fr v) x + (Fi u) x * (Fi v) x) -/ ring
lemma Hm_c (t) (u v : Sch n) : Hm 0 t u v = (∫ x, (rexp (-|t| * kp x) : ℂ) * inner ℂ (Ft u x) (Ft v x)).re := by
  have I : Integrable fun x => inner ℂ (Ft u x) (Ft v x) := ((Ft v).memLp 2).integrable_mul ((Ft u).memLp 2).star
  have J := I.bdd_mul (f := fun x => (rexp (-|t| * kp x) : ℂ)) (c := 1) (by fun_prop) (.of_forall fun x => by rw [Complex.norm_real, norm_eq_abs, abs_exp]; /-> x : XX n  ⊢ rexp (-|t| * kp x) ≤ 1 -/ exact ek_le (abs_nonneg _) x)
  --> J : Integrable (fun x => ↑(rexp (-|t| * kp x)) * inner ℂ ((Ft u) x) ((Ft v) x)) volume
  refine Eq.trans ?_ (integral_re J)
  --> ⊢ ((Hm 0 t) u) v = ∫ (x : XX n), RCLike.re (↑(rexp (-|t| * kp x)) * inner ℂ ((Ft u) x) ((Ft v) x))
  rw [← (Hm_h ..).2]; congr 1; ext x; simp [-Complex.ofReal_exp, FP, Fr_e, Fi_e]; /-> x : XX n  ⊢ ((Ft u) x).re * ((Ft v) x).re + ((Ft u) x).im * ((Ft v) x).im = ((Ft v) x).re * ((Ft u) x).re + ((Ft v) x).im * ((Ft u) x).im -/ ring
lemma ip_Hm (u v : Sch n) : ip u v = Hm 0 0 u v := by
  simp only [Hm_c, abs_zero, neg_zero, zero_mul, exp_zero, Complex.ofReal_one, one_mul, Ft_p, Complex.ofReal_re]
lemma Kin_Hm (u v : Sch n) : Kin u v = 2 * Hm 1 0 u v := by
  simp only [Kin_e, ip_Hm]
  --> ⊢ 1 / 2 * ∑ x, ∑ x_1, ((Hm 0 0) (∂_{ev x x_1} u)) (∂_{ev x x_1} v) = 2 * ((Hm 1 0) u) v
  refine ((HI.sum _ fun i => HI.sum _ fun k => Hm_h ..).mul _).eq ((Hm_h ..).mul _) (.of_forall fun x => ?_)
  --> x : XX n
  --> ⊢ 1 / 2 * ∑ i, ∑ i_1, kp x ^ 0 * rexp (-|0| * kp x) * FP (∂_{ev i i_1} u) (∂_{ev i i_1} v) x = 2 * (kp x ^ 1 * rexp (-|0| * kp x) * FP u v x)
  simp only [abs_zero, neg_zero, zero_mul, pow_one, pow_zero]
  --> ⊢ 1 / 2 * ∑ x_1, ∑ x_2, 1 * rexp 0 * FP (∂_{ev x_1 x_2} u) (∂_{ev x_1 x_2} v) x = 2 * (kp x * rexp 0 * FP u v x)
  simp only [kp, dt, mul_sum, sum_mul]
  --> ⊢ ∑ x_1, ∑ i, 1 / 2 * (1 * rexp 0 * FP (∂_{ev x_1 i} u) (∂_{ev x_1 i} v) x) = ∑ x_1, ∑ i, 2 * (π ^ 2 * ((x x_1).ofLp i * (x x_1).ofLp i) * rexp 0 * FP u v x)
  refine sum_congr rfl fun i _ => sum_congr rfl fun k _ => ?_
  --> i : Fin n;  x✝¹ : i ∈ univ;  k : Fin 3;  x✝ : k ∈ univ
  --> ⊢ 1 / 2 * (1 * rexp 0 * FP (∂_{ev i k} u) (∂_{ev i k} v) x) = 2 * (π ^ 2 * ((x i).ofLp k * (x i).ofLp k) * rexp 0 * FP u v x)
  simp [FP, Fr_e, Fi_e, Ft_d]; /-> ⊢ 2⁻¹ * (2 * π * ((x i).ofLp k * ((Ft u) x).im) * (2 * π * ((x i).ofLp k * ((Ft v) x).im)) + 2 * π * ((x i).ofLp k * ((Ft u) x).re) * (2 * π * ((x i).ofLp k * ((Ft v) x).re))) = 2 * (… * (((Ft u) x).re * ((Ft v) x).re + ((Ft u) x).im * ((Ft v) x).im)) -/ ring
lemma Hm_symm (j t) (u v : Sch n) : Hm j t u v = Hm j t v u := congrArg₂ (·+·) (wf_symm _ (Fr u) (Fr v)) (wf_symm _ (Fi u) (Fi v))
lemma Hm_act (j t) (σ : Equiv.Perm (Fin n)) (u v) : Hm j t (act σ u) (act σ v) = Hm j t u v := by
  have (u : Sch n) (y : XX n) : Ft (act σ u) (y ∘ σ) = Ft u y := by
    rw [Ft_e, Ft_e, ← int_perm σ]; /-> ⊢ ∫ (x : XX n), Complex.exp (↑(-2 * π * dt (x ∘ ⇑σ) (y ∘ ⇑σ)) * Complex.I) * ↑(((act σ) u) (x ∘ ⇑σ)) = ∫ (x : XX n), Complex.exp (↑(-2 * π * dt x y) * Complex.I) * ↑(u x) -/ simp only [act_c, dt_p]
  rw [← (Hm_h ..).2, ← (Hm_h ..).2, ← int_perm σ]; /-> ⊢ ∫ (x : XX n), kp (x ∘ ⇑σ) ^ j * rexp (-|t| * kp (x ∘ ⇑σ)) * FP ((act σ) u) ((act σ) v) (x ∘ ⇑σ) = ∫ (x : XX n), (fun x => kp x ^ j * rexp (-|t| * kp x) * FP u v x) x -/ simp only [FP, Fr_e, Fi_e, this, kp, dt_p]
lemma Hm_step {j} {u v : Sch n} {f g : ℝ → ℝ} (h : ∀ t ≥ 0, Hm j t u v = f t) (d : ∀ t ≥ 0, HasDerivAt f (-g t) t)
    (c : ∀ t ≥ 0, ContinuousAt g t) : ∀ t ≥ 0, Hm (j+1) t u v = g t := by
  have bd (t : ℝ) (x) : ‖kp x ^ (j+1) * rexp (-|t| * kp x) * FP u v x‖ ≤ ‖kp x ^ (j+1) * rexp (-|0| * kp x) * FP u v x‖ := by
    simp only [norm_mul]; gcongr _ * ?_ * _; /-> ⊢ ‖rexp (-|t| * kp x)‖ ≤ ‖rexp (-|0| * kp x)‖ -/ simpa using ek_le (abs_nonneg t) x
  have C : Continuous fun t => Hm (j+1) t u v := by
    simp only [← (Hm_h _ _ u v).2]
    --> ⊢ Continuous fun t => ∫ (x : XX n), kp x ^ (j + 1) * rexp (-|t| * kp x) * FP u v x
    exact continuous_of_dominated (fun t => (Hm_h ..).1.1) (fun t => .of_forall (bd t)) (Hm_h ..).1.norm (.of_forall fun x => by fun_prop)
  refine Set.EqOn.of_subset_closure (s := Set.Ioi 0) (t := Set.Ici 0) (fun t ht => ?_) C.continuousOn (fun t h => (c t h).continuousWithinAt) Set.Ioi_subset_Ici_self (by simp)
  --> t : ℝ;  ht : t ∈ Set.Ioi 0
  have := (hasDerivAt_integral_of_dominated_loc_of_deriv_le (F := fun t x => kp x ^ j * rexp (-|t| * kp x) * FP u v x)
    (F' := fun t x => -(kp x ^ (j+1) * rexp (-|t| * kp x) * FP u v x)) (Ioi_mem_nhds ht) (.of_forall fun t => (Hm_h ..).1.1) (Hm_h ..).1 (Hm_h ..).1.1.neg
    (.of_forall fun x t _ => (norm_neg _).le.trans (bd t x)) (Hm_h ..).1.norm (.of_forall fun x t ht =>
      ((((hasDerivAt_abs_pos ht).fun_neg.mul_const (kp x)).exp.const_mul _).mul_const _).congr_deriv (by ring))).2
  --> this : HasDerivAt (fun n_1 => ∫ (a : XX n), kp a ^ j * rexp (-|n_1| * kp a) * FP u v a) (∫ (a : XX n), -(kp a ^ (j + 1) * rexp (-|t| * kp a) * FP u v a)) t
  simp only [integral_neg, (Hm_h _ _ u v).2] at this
  --> this : HasDerivAt (fun n_1 => ((Hm j n_1) u) v) (-((Hm (j + 1) t) u) v) t
  exact neg_injective (this.unique ((d t (le_of_lt ht)).congr_of_eventuallyEq (by filter_upwards [Ici_mem_nhds ht] using h)))
lemma amgm {B M : ℝ} (hB : 0 ≤ B) (h : 1 ≤ B * M) (a b : ℝ) : 0 ≤ 2*a*b + B*a^2 + M*b^2 := by
  have : 0 < B := hB.lt_of_ne (by rintro rfl; /-> hB : 0 ≤ 0;  h : 1 ≤ 0 * M  ⊢ False -/ linarith)
  refine nonneg_of_mul_nonneg_right ?_ this
  --> ⊢ 0 ≤ B * (2 * a * b + B * a ^ 2 + M * b ^ 2)
  nlinarith [sq_nonneg (B*a+b), mul_nonneg (sub_nonneg.2 h) (sq_nonneg b)]
lemma res_s (s : Finset ℕ) (w t : ℕ → ℝ) (θ c μ E : ℝ) (h0 : 0 ≤ θ) (h1 : 0 ≤ c) (h : ∀ k ≥ 0, 1 ≤ (2*θ*k+c) * ∑ j ∈ s, w j * rexp (-|t j| * k)) (u χ v : Sch n) (a : ℝ) :
    -2*a*(μ * Kin u v - E * ip u v + ip χ v) ≤ θ * Kin v v + c * ip v v + a^2 * ∑ j ∈ s, w j * (Hm 0 (t j) χ χ + 2*(2*μ*Hm 1 (t j) u χ - E * Hm 0 (t j) u χ)
      + (4*μ^2*Hm 2 (t j) u u - 4*μ*E*Hm 1 (t j) u u + E^2*Hm 0 (t j) u u)) := by
  simp only [Kin_Hm, ip_Hm]
  --> ⊢ -2 * a * (μ * (2 * ((Hm 1 0) u) v) - E * ((Hm 0 0) u) v + ((Hm 0 0) χ) v) ≤ θ * (2 * ((Hm 1 0) v) v) + c * ((Hm 0 0) v) v + …
  apply HI.le (α := XX n)
  --> ⊢ HI ?m.300 (-2 * a * (μ * (2 * ((Hm 1 0) u) v) - E * ((Hm 0 0) u) v + ((Hm 0 0) χ) v))
  iterate 2 repeat' with_reducible first | exact Hm_h .. | apply HI.add | apply HI.sub | apply HI.mul | (apply HI.sum; intro j)
  refine .of_forall fun x => ?_
  --> x : XX n  ⊢ (long)
  have k0 := kp_0 x
  --> k0 : 0 ≤ kp x  ⊢ (long)
  have A := amgm (by positivity) (h _ k0)
  --> A : ∀ (a b : ℝ), 0 ≤ 2 * a * b + (2 * θ * kp x + c) * a ^ 2 + (∑ j ∈ s, w j * rexp (-|t j| * kp x)) * b ^ 2
  --> ⊢ (long)
  rw [sum_congr rfl (g := fun j => w j * rexp (-|t j| * kp x) * (((2*μ*kp x-E)*Fr u x + Fr χ x)^2 + ((2*μ*kp x-E)*Fi u x + Fi χ x)^2)) (fun j _ => by unfold FP; ring), ← sum_mul]
  --> ⊢ -2 * a * (μ * (2 * (kp x ^ 1 * rexp (-|0| * kp x) * FP u v x)) - E * (kp x ^ 0 * rexp (-|0| * kp x) * FP u v x) + kp x ^ 0 * rexp (-|0| * kp x) * FP χ v x) ≤ θ * (2 * (kp x ^ 1 * rexp (-|0| * kp x) * FP v v x)) + c * (kp x ^ 0 * rexp (-|0| * kp x) * FP v v x) + a ^ 2 * ((∑ i ∈ s, w i * rexp (-|t i| * kp x)) * (((2 * μ * kp x - E) * (Fr u) x + (Fr χ) x) ^ 2 + ((2 * μ * kp x - E) * (Fi u) x + (Fi χ) x) ^ 2))
  simp only [abs_zero, neg_zero, zero_mul, exp_zero, FP]
  --> ⊢ -2 * a * (μ * (2 * (kp x ^ 1 * 1 * ((Fr u) x * (Fr v) x + (Fi u) x * (Fi v) x))) - E * (kp x ^ 0 * 1 * ((Fr u) x * (Fr v) x + (Fi u) x * (Fi v) x)) + kp x ^ 0 * 1 * ((Fr χ) x * (Fr v) x + (Fi χ) x * (Fi v) x)) ≤ θ * (2 * (kp x ^ 1 * 1 * ((Fr v) x * (Fr v) x + (Fi v) x * (Fi v) x))) + c * (kp x ^ 0 * 1 * ((Fr v) x * (Fr v) x + (Fi v) x * (Fi v) x)) + …
  linarith [A (Fr v x) (a*((2*μ*kp x-E)*Fr u x + Fr χ x)), A (Fi v x) (a*((2*μ*kp x-E)*Fi u x + Fi χ x))]
def Vf (w : Fin n → ℝ) (R : Space) : BF n := wf fun x => (rr w R x)⁻¹
def Rf (w : Fin n → ℝ) (R : Space) : BF n := wf (rr w R)
lemma res_v {w : Fin n → ℝ} (h : ∃ i, w i = 1) (R) (Z : ℝ) {η : ℝ} (h0 : 0 < η) (u χ v : Sch n) (a : ℝ) :
    -2*a*(Z * Vf w R u v - ip χ v) ≤ η * Vf w R v v + a^2/η * (Z^2 * Vf w R u u - 2*Z*ip u χ + Rf w R χ χ) := by
  have V := (adm_v h R).h
  --> V : ∀ (u v : Sch n), HI (fun x => (rr w R x)⁻¹ * (u x * v x)) (((wf fun x => (rr w R x)⁻¹) u) v)
  refine ((((V ..).mul _).sub (ip_h ..)).mul _).le (((V ..).mul _).add (((((V ..).mul _).sub ((ip_h ..).mul _)).add ((adm_r w R).h ..)).mul _)) ?_
  --> ⊢ ∀ᵐ (x : XX n), -2 * a * (Z * ((rr w R x)⁻¹ * (u x * v x)) - χ x * v x) ≤ η * ((rr w R x)⁻¹ * (v x * v x)) + a ^ 2 / η * (Z ^ 2 * ((rr w R x)⁻¹ * (u x * u x)) - 2 * Z * (u x * χ x) + rr w R x * (χ x * χ x))
  filter_upwards [rr_ae h R] with x hx
  --> x : XX n;  hx : 0 < rr w R x
  field_simp
  --> ⊢ -(2 * a * v x * (Z * u x - rr w R x * χ x) * η) ≤ v x ^ 2 * η ^ 2 + a ^ 2 * (Z * u x * (Z * u x - 2 * rr w R x * χ x) + rr w R x ^ 2 * χ x ^ 2)
  nlinarith [sq_nonneg (η*v x + a*(Z*u x - rr w R x*χ x))]
end
lemma ladder {U H ι} [AddCommGroup U] [Module ℝ U] [NormedAddCommGroup H] [InnerProductSpace ℝ H] [CompleteSpace H]
    (J : U →ₗ[ℝ] H) (a : U →ₗ[ℝ] U →ₗ[ℝ] ℝ) (sy : ∀ u v, a u v = a v u) (ps : ∀ u, 0 ≤ a u u) (f : ι → U) (dg : ι → ℕ) (fin : ∀ d, {i | dg i < d}.Finite)
    (l : ℝ) (l0 : 0 ≤ l) (tri : ∀ i, ∃ g ∈ Submodule.span ℝ (f '' {j | dg j < dg i}), ∀ u, a u (f i) = l * (dg i+1) * inner ℝ (J u) (J (f i)) + inner ℝ (J u) (J g))
    (den : ∀ h, (∀ i, inner ℝ (J (f i)) h = 0) → h = 0) (N : ℕ) (u : U) (hu : ∀ i, dg i < N → inner ℝ (J u) (J (f i)) = 0) : l * (N+1) * inner ℝ (J u) (J u) ≤ a u u := by
  let P d := Submodule.span ℝ (f '' {j | dg j < d})
  have mo : Monotone P := fun a b h => Submodule.span_mono (Set.image_mono fun i hi => lt_of_lt_of_le hi h)
  have me i d (h : dg i < d) : f i ∈ P d := Submodule.subset_span ⟨i, h, rfl⟩
  have T d p (hp : p ∈ P (d+1)) u (hu : ∀ g ∈ P d, inner ℝ (J u) (J g) = 0) : a u p = l*(d+1) * inner ℝ (J u) (J p) := by
    induction hp using Submodule.span_induction with
    | mem x h =>
      --> x : U;  h : x ∈ f '' {j | dg j < d + 1}  ⊢ (a u) x = l * (↑d + 1) * inner ℝ (J u) (J x)
      obtain ⟨i, h, rfl⟩ := h
      --> i : ι;  h : i ∈ {j | dg j < d + 1}  ⊢ (a u) (f i) = l * (↑d + 1) * inner ℝ (J u) (J (f i))
      obtain ⟨g, hg, e⟩ := tri i
      --> g : U;  hg : g ∈ Submodule.span ℝ (f '' {j | dg j < dg i})
      --> e : ∀ (u : U), (a u) (f i) = l * (↑(dg i) + 1) * inner ℝ (J u) (J (f i)) + inner ℝ (J u) (J g)
      have h := Nat.le_of_lt_succ h
      --> h : dg i ≤ d
      rw [e, hu g (mo h hg)]
      --> ⊢ l * (↑(dg i) + 1) * inner ℝ (J u) (J (f i)) + 0 = l * (↑d + 1) * inner ℝ (J u) (J (f i))
      rcases h.eq_or_lt with h | h
      --> h : dg i = d
      · simp [h]
      --> h : dg i < d
      · simp [hu _ (me i d h)]
    --> ⊢ (a u) 0 = l * (↑d + 1) * inner ℝ (J u) (J 0)
    | zero => simp
    --> x y : U;  hx✝ : x ∈ Submodule.span ℝ (f '' {j | dg j < d + 1})
    --> hy✝ : y ∈ Submodule.span ℝ (f '' {j | dg j < d + 1})
    --> h : (a u) x = l * (↑d + 1) * inner ℝ (J u) (J x);  k : (a u) y = l * (↑d + 1) * inner ℝ (J u) (J y)
    --> ⊢ (a u) (x + y) = l * (↑d + 1) * inner ℝ (J u) (J (x + y))
    | add x y _ _ h k => simp [inner_add_right, h, k, mul_add]
    --> c : ℝ;  x : U;  hx✝ : x ∈ Submodule.span ℝ (f '' {j | dg j < d + 1})
    --> h : (a u) x = l * (↑d + 1) * inner ℝ (J u) (J x)
    --> ⊢ (a u) (c • x) = l * (↑d + 1) * inner ℝ (J u) (J (c • x))
    | smul c x _ h => simp [inner_smul_right, h]; /-> ⊢ c * (l * (↑d + 1) * inner ℝ (J u) (J x)) = l * (↑d + 1) * (c * inner ℝ (J u) (J x)) -/ ring
  have L0 : 0 ≤ l*(N+1) := by positivity
  have S m : ∀ d ≥ N, ∀ u, (∀ g ∈ P d, inner ℝ (J u) (J g) = 0) → ∀ p ∈ P (d+m), l*(N+1) * (‖J u‖^2 - ‖J u - J p‖^2) ≤ a u u := by
    induction m with
    --> ⊢ ∀ d ≥ N, ∀ (u : U), … → ∀ p ∈ P (d + 0), …
    | zero => intro d _ u hu p hp; rw [norm_sub_sq_real, hu p hp]; /-> hu✝ : ∀ (i : ι), dg i < N → inner ℝ (J u✝) (J (f i)) = 0;  d : ℕ;  a✝ : d ≥ N;  hu : ∀ g ∈ P d, inner ℝ (J u) (J g) = 0;  p : U;  hp : p ∈ P (d + 0)  ⊢ l * (↑N + 1) * (‖J u‖ ^ 2 - (‖J u‖ ^ 2 - 2 * 0 + ‖J p‖ ^ 2)) ≤ (a u) u -/ nlinarith [ps u, sq_nonneg ‖J p‖]
    | succ m ih =>
      --> ih : ∀ d ≥ N, ∀ (u : U), (∀ g ∈ P d, inner ℝ (J u) (J g) = 0) → ∀ p ∈ P (d + m), l * (↑N + 1) * (‖J u‖ ^ 2 - ‖J u - J p‖ ^ 2) ≤ (a u) u
      --> ⊢ ∀ d ≥ N, ∀ (u : U), … → ∀ p ∈ P (d + (m + 1)), …
      intro d hd u hu p hp
      --> hu✝ : ∀ (i : ι), dg i < N → inner ℝ (J u✝) (J (f i)) = 0;  d : ℕ;  hd : d ≥ N
      --> hu : ∀ g ∈ P d, inner ℝ (J u) (J g) = 0;  p : U;  hp : p ∈ P (d + (m + 1))
      have : FiniteDimensional ℝ (P (d+1)) := .span_of_finite _ ((fin _).image _)
      obtain ⟨_, ⟨q, hq, rfl⟩, o⟩ := Submodule.HasOrthogonalProjection.exists_orthogonal (K := (P (d+1)).map J) (J u)
      --> q : U;  hq : q ∈ ↑(P (d + 1));  o : J u - J q ∈ (Submodule.map J (P (d + 1)))ᗮ
      obtain ⟨v, rfl⟩ : ∃ v, u = v + q := ⟨u-q, by simp⟩
      --> ⊢ l * (↑N + 1) * (‖J (v + q)‖ ^ 2 - ‖J (v + q) - J p‖ ^ 2) ≤ (a (v + q)) (v + q)
      have o1 g (hg : g ∈ P (d+1)) : inner ℝ (J v) (J g) = 0 := by rw [real_inner_comm]; /-> ⊢ inner ℝ (J g) (J v) = 0 -/ simpa using o _ ⟨g, hg, rfl⟩
      have o2 g (hg : g ∈ P d) := o1 g (mo d.le_succ hg)
      --> o2 : ∀ g ∈ P d, inner ℝ (J v) (J g) = 0
      have A := T d q hq v o2
      --> A : (a v) q = l * (↑d + 1) * inner ℝ (J v) (J q)
      have B := T d q hq q fun g hg => by simpa [inner_add_left, o2 g hg] using hu g hg
      --> B : (a q) q = l * (↑d + 1) * inner ℝ (J q) (J q)
      have C := ih (d+1) (by omega) v o1 (p-q) (sub_mem (mo (by omega) hp) (mo (by omega) hq))
      --> C : l * (↑N + 1) * (‖J v‖ ^ 2 - ‖J v - J (p - q)‖ ^ 2) ≤ (a v) v
      rw [map_sub, sub_sub_eq_add_sub] at C
      --> C : l * (↑N + 1) * (‖J v‖ ^ 2 - ‖J v + J q - J p‖ ^ 2) ≤ (a v) v
      simp only [map_add, LinearMap.add_apply, sy q v, A, B, norm_add_sq_real, o1 q hq, real_inner_self_eq_norm_sq]
      --> ⊢ l * (↑N + 1) * (‖J v‖ ^ 2 + 2 * 0 + ‖J q‖ ^ 2 - ‖J v + J q - J p‖ ^ 2) ≤ (a v) v + l * (↑d + 1) * 0 + (l * (↑d + 1) * 0 + l * (↑d + 1) * ‖J q‖ ^ 2)
      have : l*(N+1)*‖J q‖^2 ≤ l*(d+1)*‖J q‖^2 := by gcongr
      linarith
  have o g (hg : g ∈ P N) : inner ℝ (J u) (J g) = 0 :=
    (Submodule.span_le (p := LinearMap.ker ((innerₗ H (J u)).comp J))).2 (by rintro _ ⟨i, h, rfl⟩; exact hu i h) hg
  have D : ((⨆ d, P d).map J).topologicalClosure = ⊤ := by
    rw [Submodule.topologicalClosure_eq_top_iff, Submodule.eq_bot_iff]
    --> ⊢ ∀ x ∈ (Submodule.map J (⨆ d, P d))ᗮ, x = 0
    exact fun h k => den h fun i => k _ ⟨_, Submodule.mem_iSup_of_mem _ (me i _ (Nat.lt_succ_self _)), rfl⟩
  have := (Submodule.dense_iff_topologicalClosure_eq_top.2 D).induction (P := fun h => l*(N+1) * (‖J u‖^2 - ‖J u - h‖^2) ≤ a u u) (by
    --> ⊢ ∀ x ∈ ↑(Submodule.map J (⨆ d, P d)), l * (↑N + 1) * (‖J u‖ ^ 2 - ‖J u - x‖ ^ 2) ≤ (a u) u
    rintro _ ⟨p, hp, rfl⟩
    --> p : U;  hp : p ∈ ↑(⨆ d, P d)  ⊢ l * (↑N + 1) * (‖J u‖ ^ 2 - ‖J u - J p‖ ^ 2) ≤ (a u) u
    obtain ⟨d, hd⟩ := (Submodule.mem_iSup_of_directed _ mo.directed_le).1 hp
    --> d : ℕ;  hd : p ∈ P d
    exact S d N le_rfl u o p (mo (by omega) hd)) (isClosed_le (by fun_prop) (by fun_prop)) (J u)
  --> this : l * (↑N + 1) * (‖J u‖ ^ 2 - ‖J u - J u‖ ^ 2) ≤ (a u) u
  simpa using this

open ProbabilityTheory in
lemma mom_zero {F : Space → ℝ} (m : Measurable F) {c : ℝ} (c0 : 0 < c) (I : Integrable fun x => F x * rexp (c*‖x‖))
    (h : ∀ (w : Space) (k : ℕ), ∫ x, F x * inner ℝ x w ^ k = 0) : ∀ᵐ x, F x = 0 := …  -- left out, as it's proved elsewhere

def e3 (k : Fin 3) : Space := EuclideanSpace.single k 1
def pd (k : Fin 3) (f : Space → ℝ) (x : Space) := fderiv ℝ f x (e3 k)
def PD (k : Fin 3) (f : Space → ℝ) (a : ℝ) (x : Space) := HasDerivAt (fun t : ℝ => f (x + t • e3 k)) a 0
lemma PD_of {k f x} (h : DifferentiableAt ℝ f x) : PD k f (pd k f x) x := h.hasFDerivAt.hasLineDerivAt _
lemma ne0 : ∀ᵐ x : Space, x ≠ 0 := Measure.ae_ne _ _
lemma ibp0 {k} {f g : Space → ℝ} (hf : Integrable f) (hg : Integrable g) (h : ∀ x ≠ 0, PD k f (g x) x) : ∫ x, g x = 0 := …  -- left out, as it's proved elsewhere

def Mo (κ : ℝ) (e : ℤ) (α : Fin 3 → ℕ) (x : Space) : ℝ := ‖x‖^e * (x 0 ^ α 0 * x 1 ^ α 1 * x 2 ^ α 2) * rexp (-κ*‖x‖)
def sa (α : Fin 3 → ℕ) := α 0 + α 1 + α 2
def up (k : Fin 3) (α : Fin 3 → ℕ) := fun j => if j = k then α j + 1 else α j
def dn (k : Fin 3) (α : Fin 3 → ℕ) := fun j => if j = k then α j - 1 else α j
lemma sa_up (k α) : sa (up k α) = sa α + 1 := by fin_cases k <;> simp [sa, up] <;> omega
section
variable {κ : ℝ} {e : ℤ} {α : Fin 3 → ℕ}
@[fun_prop] lemma Mo_m : Measurable (Mo κ e α) := by unfold Mo; /-> ⊢ Measurable fun x => ‖x‖ ^ e * (x.ofLp 0 ^ α 0 * x.ofLp 1 ^ α 1 * x.ofLp 2 ^ α 2) * rexp (-κ * ‖x‖) -/ fun_prop
lemma Mo_le {x : Space} (h : x ≠ 0) : ‖Mo κ e α x‖ ≤ ‖x‖^(e+sa α) * rexp (-κ*‖x‖) := by
  rw [zpow_add₀ (by simpa), zpow_natCast]
  --> ⊢ ‖Mo κ e α x‖ ≤ ‖x‖ ^ e * ‖x‖ ^ sa α * rexp (-κ * ‖x‖)
  simp only [Mo, sa, norm_mul, norm_pow, norm_zpow, norm_norm, pow_add, norm_of_nonneg (exp_nonneg _)]
  --> ⊢ ‖x‖ ^ e * (‖x.ofLp 0‖ ^ α 0 * ‖x.ofLp 1‖ ^ α 1 * ‖x.ofLp 2‖ ^ α 2) * rexp (-κ * ‖x‖) ≤ ‖x‖ ^ e * (‖x‖ ^ α 0 * ‖x‖ ^ α 1 * ‖x‖ ^ α 2) * rexp (-κ * ‖x‖)
  gcongr <;> exact PiLp.norm_apply_le _ _
lemma rad_i (h : 0 < κ) (he : -2 ≤ e) : Integrable fun x : Space => ‖x‖^e * rexp (-κ*‖x‖) := by
  rw [integrable_fun_norm_addHaar volume (f := fun r => r^e * rexp (-κ*r))]
  --> ⊢ IntegrableOn (fun y => y ^ (Module.finrank ℝ Space - 1) • (y ^ e * rexp (-κ * y))) (Set.Ioi 0) volume
  have : (-2:ℝ) ≤ e := mod_cast he
  refine (integrableOn_rpow_mul_exp_neg_mul_rpow (s := 2+e) (p := 1) (by linarith) (by norm_num) h).congr_fun (fun x hx => ?_) measurableSet_Ioi
  --> x : ℝ;  hx : x ∈ Set.Ioi 0
  --> ⊢ (fun x => x ^ (2 + ↑e) * rexp (-κ * x ^ 1)) x = x ^ (Module.finrank ℝ Space - 1) • (x ^ e * rexp (-κ * x))
  simp [rpow_add hx, mul_assoc]
lemma Mo_1 (h : 0 < κ) (he : -2 ≤ e + sa α) : Integrable (Mo κ e α) := (rad_i h he).mono' Mo_m.aestronglyMeasurable (ne0.mono fun _ => Mo_le)
lemma Mo_2 (h : 0 < κ) (he : -1 ≤ e + sa α) : MemLp (Mo κ e α) 2 := by
  rw [memLp_two_iff_integrable_sq Mo_m.aestronglyMeasurable]
  --> ⊢ Integrable (fun x => Mo κ e α x ^ 2) volume
  refine (Mo_1 (e := e*2) (α := fun i => α i*2) (add_pos h h) (by simp only [sa] at *; omega)).congr (.of_forall fun x => ?_)
  --> x : Space  ⊢ Mo (κ + κ) (e * 2) (fun i => α i * 2) x = (fun x => Mo κ e α x ^ 2) x
  simp only [Mo, zpow_mul, zpow_two, neg_add, add_mul, exp_add]; /-> ⊢ ‖x‖ ^ e * ‖x‖ ^ e * (x.ofLp 0 ^ (α 0 * 2) * x.ofLp 1 ^ (α 1 * 2) * x.ofLp 2 ^ (α 2 * 2)) * (rexp (-κ * ‖x‖) * rexp (-κ * ‖x‖)) = (‖x‖ ^ e * (x.ofLp 0 ^ α 0 * x.ofLp 1 ^ α 1 * x.ofLp 2 ^ α 2) * rexp (-κ * ‖x‖)) ^ 2 -/ ring
def DM (κ : ℝ) (k : Fin 3) (F : ℤ → (Fin 3 → ℕ) → Space → ℝ) (e : ℤ) (α : Fin 3 → ℕ) (x : Space) : ℝ := α k * F e (dn k α) x + e * F (e-2) (up k α) x - κ * F (e-1) (up k α) x
lemma Mo_d (k) {x : Space} (h : x ≠ 0) : PD k (Mo κ e α) (DM κ k (Mo κ) e α x) x := by
  have n0 : ‖x‖ ≠ 0 := by simpa
  have l := ((hasDerivAt_id' (0:ℝ)).smul_const (e3 k)).const_add x
  --> l : HasDerivAt (fun x_1 => x + x_1 • e3 k) (1 • e3 k) 0
  have r : HasDerivAt (fun t : ℝ => ‖x + t • e3 k‖) (x k / ‖x‖) 0 := by
    simpa [e3, EuclideanSpace.inner_single_right, mul_div_mul_left] using l.norm_sq.sqrt (by simpa)
  have c j : HasDerivAt (fun t : ℝ => (x + t • e3 k) j) (e3 k j) 0 := by simpa using hasDerivAt_mul_const (e3 k j)
  refine ((((hasDerivAt_zpow e _ (.inl (by simpa))).comp 0 r).fun_mul ((((c 0).fun_pow (α 0)).fun_mul ((c 1).fun_pow (α 1))).fun_mul ((c 2).fun_pow (α 2)))).fun_mul (r.const_mul (-κ)).exp).congr_deriv ?_
  fin_cases k <;> simp [DM, Mo, up, dn, e3, zpow_sub₀ n0] <;> field_simp <;> ring
lemma Mo_df {x : Space} (h : x ≠ 0) : DifferentiableAt ℝ (Mo κ e α) x := by
  have : DifferentiableAt ℝ (fun x : Space => ‖x‖) x := differentiableAt_id.norm ℝ h
  exact ((this.zpow (.inl (by simpa))).mul (by fun_prop)).mul (this.const_mul _).exp
lemma Mo_pd (k) : pd k (Mo κ e α) =ᵐ[volume] DM κ k (Mo κ) e α := ne0.mono fun _ h => (PD_of (Mo_df h)).unique (Mo_d k h)
lemma DM_p {F : ℤ → (Fin 3 → ℕ) → Space → ℝ} {p} (d : ℤ) (h : ∀ e α, d - 1 ≤ e + sa α → MemLp (F e α) p) (k) (he : d ≤ e + sa α) : MemLp (DM κ k F e α) p := by
  have := sa_up k α
  --> this : sa (up k α) = sa α + 1
  have : sa α ≤ sa (dn k α) + 1 := by fin_cases k <;> simp [sa, dn] <;> omega
  exact (((h _ _ (by omega)).const_mul _).add ((h _ _ (by omega)).const_mul _)).sub ((h _ _ (by omega)).const_mul _)
lemma Mo_up (k x) : Mo κ e (up k α) x = x k * Mo κ e α x := by fin_cases k <;> simp [Mo, up] <;> ring
lemma Mo_s {x : Space} (h : x ≠ 0) (d : ℤ) : Mo κ (e-d) α x = Mo κ e α x / ‖x‖^d := by
  simp only [Mo, zpow_sub₀ (norm_ne_zero_iff.2 h)]; /-> ⊢ ‖x‖ ^ e / ‖x‖ ^ d * (x.ofLp 0 ^ α 0 * x.ofLp 1 ^ α 1 * x.ofLp 2 ^ α 2) * rexp (-κ * ‖x‖) = ‖x‖ ^ e * (x.ofLp 0 ^ α 0 * x.ofLp 1 ^ α 1 * x.ofLp 2 ^ α 2) * rexp (-κ * ‖x‖) / ‖x‖ ^ d -/ ring
lemma nsq (x : Space) : ‖x‖^2 = x 0^2 + x 1^2 + x 2^2 := by simp [EuclideanSpace.norm_sq_eq, Fin.sum_univ_three]
lemma Mo_lap {x : Space} (h : x ≠ 0) : κ^2 * Mo κ e α x - ∑ k, DM κ k (DM κ k (Mo κ)) e α x =
    (2*κ*(e+sa α+1) * Mo κ e α x - (e*(e+1+2*sa α) * Mo κ (e-1) α x + ∑ k, (α k * (α k - 1 : ℕ) : ℝ) * Mo κ (e+1) (dn k (dn k α)) x)) / ‖x‖ := by
  have n0 : ‖x‖ ≠ 0 := by simpa
  have A k : DM κ k (DM κ k (Mo κ)) e α x = (α k * (α k - 1 : ℕ) : ℝ) * Mo κ (e+1) (dn k (dn k α)) x / ‖x‖ + Mo κ e α x *
      ((2*α k+1)*(e/‖x‖^2-κ/‖x‖) + x k^2 * (e*(e-2)/‖x‖^4 - κ*(2*e-1)/‖x‖^3 + κ^2/‖x‖^2)) := by
    have a : dn k (up k α) = α := by ext j; simp only [dn, up]; /-> j : Fin 3  ⊢ (if j = k then (if j = k then α j + 1 else α j) - 1 else if j = k then α j + 1 else α j) = α j -/ grind
    have b : up k α k = α k + 1 := if_pos rfl
    have c : dn k α k = α k - 1 := if_pos rfl
    rw [← sub_neg_eq_add e 1]
    --> ⊢ DM κ k (DM κ k (Mo κ)) e α x = ↑(α k) * ↑(α k - 1) * Mo κ (e - -1) (dn k (dn k α)) x / ‖x‖ + …
    by_cases z : α k = 0
    --> z : α k = 0
    · simp only [DM, a, b, c, z, Mo_up, Mo_s h]; push_cast; field_simp; ring
    --> z : ¬α k = 0
    · have d : up k (dn k α) = α := by ext j; simp only [dn, up]; /-> j : Fin 3  ⊢ (if j = k then (if j = k then α j - 1 else α j) + 1 else if j = k then α j - 1 else α j) = α j -/ grind
      simp only [DM, a, b, c, d, Mo_up, Mo_s h]; push_cast; field_simp; ring
  simp only [A, Fin.sum_univ_three, Mo_s h, sa, show x 0^2 = ‖x‖^2 - x 1^2 - x 2^2 by rw [nsq]; /-> ⊢ x.ofLp 0 ^ 2 = x.ofLp 0 ^ 2 + x.ofLp 1 ^ 2 + x.ofLp 2 ^ 2 - x.ofLp 1 ^ 2 - x.ofLp 2 ^ 2 -/ ring]
  push_cast; field_simp; ring
end
structure Ni (u : Space → ℝ) : Prop where
  d : ∀ x ≠ 0, DifferentiableAt ℝ u x
  b : MemLp u ⊤
  l : MemLp u 2
  p : ∀ k, MemLp (pd k u) 2
lemma pd_add {u v} (h : Ni u) (g : Ni v) (k) : pd k u + pd k v =ᵐ[volume] pd k (u+v) := ne0.mono fun x hx => by simp [pd, fderiv_add (h.d x hx) (g.d x hx)]
lemma pd_smul (c : ℝ) (u k) : pd k (c • u) = c • pd k u := by ext x; simp [pd, fderiv_const_smul_field]
def NI : Submodule ℝ (Space → ℝ) where
  carrier := {u | Ni u}
  zero_mem' := ⟨by simp, by simp, by simp, by unfold pd; /-> ⊢ ∀ (k : Fin 3), MemLp (fun x => (fderiv ℝ 0 x) (e3 k)) 2 volume -/ simp⟩
  add_mem' h g := ⟨fun x hx => (h.d x hx).add (g.d x hx), h.b.add g.b, h.l.add g.l, fun k => ((h.p k).add (g.p k)).ae_eq (pd_add h g k)⟩
  smul_mem' c _ h := ⟨fun x hx => (h.d x hx).const_smul c, h.b.const_smul c, h.l.const_smul c, fun k => by rw [pd_smul]; /-> ⊢ MemLp (c • pd k x✝) 2 volume -/ exact (h.p k).const_smul c⟩
lemma Ni.j {u} (h : Ni u) : MemLp (fun x => (√‖x‖)⁻¹ * u x) 2 := by
  obtain ⟨g, gi, g0, gm, gl⟩ := inv_split
  --> g : Space → ℝ;  gi : Integrable g volume;  g0 : ∀ (x : Space), 0 ≤ g x;  gm : Measurable g
  --> gl : ∀ (x : Space), ‖x‖⁻¹ ≤ g x + 1
  have m : AEStronglyMeasurable (fun x => (√‖x‖)⁻¹ * u x) := (Measurable.aestronglyMeasurable (by fun_prop)).mul h.l.1
  rw [memLp_two_iff_integrable_sq m]
  --> ⊢ Integrable (fun x => ((√‖x‖)⁻¹ * u x) ^ 2) volume
  refine (((gi.mul_of_top_left h.b).mul_of_top_left h.b).add h.l.integrable_sq).mono' (m.pow 2) (.of_forall fun x => ?_)
  --> x : Space  ⊢ ‖((√‖x‖)⁻¹ * u x) ^ 2‖ ≤ (g * u * u + fun x => u x ^ 2) x
  simp [mul_pow]; /-> ⊢ ‖x‖⁻¹ * u x ^ 2 ≤ g x * u x * u x + u x ^ 2 -/ nlinarith [gl x, sq_nonneg (u x)]
abbrev LL := Lp ℝ 2 (volume : Measure Space)
lemma in_h {f g : Space → ℝ} (a : MemLp f 2) (b : MemLp g 2) : HI (fun x => f x * g x) (inner ℝ a.toLp b.toLp) := ⟨a.integrable_mul b, by
  --> ⊢ ∫ (x : Space), (fun x => f x * g x) x = inner ℝ (MemLp.toLp f a) (MemLp.toLp g b)
  rw [L2.inner_def]; apply integral_congr_ae; filter_upwards [a.coeFn_toLp, b.coeFn_toLp] with x h k; /-> x : Space;  h : ↑↑(MemLp.toLp f a) x = f x;  k : ↑↑(MemLp.toLp g b) x = g x  ⊢ f x * g x = inner ℝ (↑↑(MemLp.toLp f a) x) (↑↑(MemLp.toLp g b) x) -/ simp [h, k, mul_comm]⟩
lemma ni (u : NI) : Ni u.1 := u.2
def J0 : NI →ₗ[ℝ] LL := ⟨⟨fun u => (ni u).l.toLp, fun _ _ => rfl⟩, fun _ _ => rfl⟩
def J1 (k : Fin 3) : NI →ₗ[ℝ] LL := ⟨⟨fun u => ((ni u).p k).toLp, fun u v => by rw [← MemLp.toLp_add]; /-> ⊢ MemLp.toLp (pd k ↑(u + v)) ⋯ = MemLp.toLp (pd k ↑u + pd k ↑v) ⋯ -/ exact MemLp.toLp_congr _ _ (pd_add u.2 v.2 k).symm⟩,
  fun c u => by dsimp only; rw [← MemLp.toLp_const_smul]; /-> ⊢ MemLp.toLp (pd k ↑(c • u)) ⋯ = MemLp.toLp ((RingHom.id ℝ) c • pd k ↑u) ⋯ -/ exact MemLp.toLp_congr _ _ (.of_eq (pd_smul ..))⟩
def J2 : NI →ₗ[ℝ] LL := ⟨⟨fun u => (ni u).j.toLp, fun u v => by rw [← MemLp.toLp_add]; /-> ⊢ MemLp.toLp (fun x => (√‖x‖)⁻¹ * ↑(u + v) x) ⋯ = MemLp.toLp ((fun x => (√‖x‖)⁻¹ * ↑u x) + fun x => (√‖x‖)⁻¹ * ↑v x) ⋯ -/ exact MemLp.toLp_congr _ _ (.of_forall fun x => mul_add ..)⟩,
  fun c u => by dsimp only; rw [← MemLp.toLp_const_smul]; /-> ⊢ MemLp.toLp (fun x => (√‖x‖)⁻¹ * ↑(c • u) x) ⋯ = MemLp.toLp ((RingHom.id ℝ) c • fun x => (√‖x‖)⁻¹ * ↑u x) ⋯ -/ exact MemLp.toLp_congr _ _ (.of_forall fun x => mul_left_comm ..)⟩
lemma J0_h (u v : NI) : HI (fun x => u.1 x * v.1 x) (inner ℝ (J0 u) (J0 v)) := in_h (ni u).l (ni v).l
lemma J1_h (k) (u v : NI) : HI (fun x => pd k u.1 x * pd k v.1 x) (inner ℝ (J1 k u) (J1 k v)) := in_h ((ni u).p k) ((ni v).p k)
lemma J2_h (u v : NI) : HI (fun x => ‖x‖⁻¹ * (u.1 x * v.1 x)) (inner ℝ (J2 u) (J2 v)) := (in_h (ni u).j (ni v).j).cg fun x => by
  --> ⊢ (√‖x‖)⁻¹ * ↑u x * ((√‖x‖)⁻¹ * ↑v x) = ‖x‖⁻¹ * (↑u x * ↑v x)
  rw [mul_mul_mul_comm, ← mul_inv, mul_self_sqrt (norm_nonneg _)]
def MN {κ : ℝ} (h : 0 < κ) (i : ℕ × (Fin 3 → ℕ)) : NI := ⟨Mo κ i.1 i.2, fun _ => Mo_df, by
  --> ⊢ MemLp (Mo κ (↑i.1) i.2) ⊤ volume
  refine memLp_top_of_bound Mo_m.aestronglyMeasurable ((i.1+sa i.2).factorial / κ^(i.1+sa i.2)) (ne0.mono fun x hx => (Mo_le hx).trans ?_)
  --> x : Space;  hx : x ≠ 0
  --> ⊢ ‖x‖ ^ (↑i.1 + ↑(sa i.2)) * rexp (-κ * ‖x‖) ≤ ↑(i.1 + sa i.2).factorial / κ ^ (i.1 + sa i.2)
  have := pow_div_factorial_le_exp (κ*‖x‖) (by positivity) (i.1+sa i.2)
  --> this : (κ * ‖x‖) ^ (i.1 + sa i.2) / ↑(i.1 + sa i.2).factorial ≤ rexp (κ * ‖x‖)
  rw [← Nat.cast_add, zpow_natCast, neg_mul, exp_neg]; rw [mul_pow] at this; field_simp at this ⊢; /-> this : κ ^ (i.1 + sa i.2) * ‖x‖ ^ (i.1 + sa i.2) ≤ ↑(i.1 + sa i.2).factorial * rexp (κ * ‖x‖)  ⊢ κ ^ (i.1 + sa i.2) * ‖x‖ ^ (i.1 + sa i.2) ≤ ↑(i.1 + sa i.2).factorial * rexp (κ * ‖x‖) -/ linarith,
  Mo_2 h (by omega), fun k => (DM_p 0 (fun _ _ => Mo_2 h) k (by omega)).ae_eq (Mo_pd k).symm⟩
lemma MN_e {κ : ℝ} (h : 0 < κ) (i) : (MN h i).1 = Mo κ i.1 i.2 := rfl
lemma Mo_den {κ : ℝ} (h : 0 < κ) (g : LL) (o : ∀ i, inner ℝ (J2 (MN h i)) g = 0) : g = 0 := by
  have H {κ : ℝ} (h : 0 < κ) α : HI (fun x => (√‖x‖)⁻¹ * Mo κ 0 α x * g x) (inner ℝ (J2 (MN h (0,α))) g) := by
    have := in_h (ni (MN h (0,α))).j (Lp.memLp g); /-> this : HI (fun x => (√‖x‖)⁻¹ * ↑(MN h (0, α)) x * ↑↑g x) (inner ℝ (MemLp.toLp (fun x => (√‖x‖)⁻¹ * ↑(MN h (0, α)) x) ⋯) (MemLp.toLp ↑↑g ⋯)) -/ rwa [Lp.toLp_coeFn] at this
  have gm := (Lp.stronglyMeasurable g).measurable
  --> gm : Measurable ↑↑g
  have M (w : Space) (k : ℕ) : ∀ α, HI (fun x => (√‖x‖)⁻¹ * Mo κ 0 α x * g x * inner ℝ x w ^ k) 0 := by
    induction k with
    --> ⊢ ∀ (α : Fin 3 → ℕ), HI (fun x => (√‖x‖)⁻¹ * Mo κ 0 α x * ↑↑g x * inner ℝ x w ^ 0) 0
    | zero => simpa [o] using H h
    | succ k ih =>
      --> ih : ∀ (α : Fin 3 → ℕ), HI (fun x => (√‖x‖)⁻¹ * Mo κ 0 α x * ↑↑g x * inner ℝ x w ^ k) 0
      --> ⊢ ∀ (α : Fin 3 → ℕ), HI (fun x => (√‖x‖)⁻¹ * Mo κ 0 α x * ↑↑g x * inner ℝ x w ^ (k + 1)) 0
      intro α
      --> α : Fin 3 → ℕ
      have := HI.sum univ fun j => (ih (up j α)).mul (w j)
      --> this : HI (fun x => ∑ i, w.ofLp i * ((√‖x‖)⁻¹ * Mo κ 0 (up i α) x * ↑↑g x * inner ℝ x w ^ k)) (∑ i, w.ofLp i * 0)
      simp only [mul_zero, sum_const_zero] at this
      --> this : HI (fun x => ∑ x_1, w.ofLp x_1 * ((√‖x‖)⁻¹ * Mo κ 0 (up x_1 α) x * ↑↑g x * inner ℝ x w ^ k)) 0
      refine this.cg fun x => ?_
      --> x : Space  ⊢ ∑ x_1, w.ofLp x_1 * ((√‖x‖)⁻¹ * Mo κ 0 (up x_1 α) x * ↑↑g x * inner ℝ x w ^ k) = …
      simp [Mo_up, pow_succ, PiLp.inner_apply, Fin.sum_univ_three]; ring
  have := mom_zero (F := fun x => (√‖x‖)⁻¹ * Mo κ 0 0 x * g x) (by fun_prop) (half_pos h) ((H (half_pos h) 0).cg fun x => by
    --> x : Space  ⊢ (√‖x‖)⁻¹ * Mo (κ / 2) 0 0 x * ↑↑g x = (√‖x‖)⁻¹ * Mo κ 0 0 x * ↑↑g x * rexp (κ / 2 * ‖x‖)
    simp only [Mo]; rw [show -(κ/2)*‖x‖ = -κ*‖x‖ + κ/2*‖x‖ by ring, exp_add]; ring).1 fun w k => (M w k 0).2
  --> this : ∀ᵐ (x : Space), (√‖x‖)⁻¹ * Mo κ 0 0 x * ↑↑g x = 0
  rw [Lp.eq_zero_iff_ae_eq_zero]
  --> ⊢ ↑↑g =ᵐ[volume] 0
  filter_upwards [this, ne0] with x a b
  --> x : Space;  a : (√‖x‖)⁻¹ * Mo κ 0 0 x * ↑↑g x = 0;  b : x ≠ 0  ⊢ ↑↑g x = 0 x
  simpa [Mo, b] using a
lemma hyd {κ : ℝ} (h : 0 < κ) (N : ℕ) (u : NI) (hu : ∀ i : ℕ × (Fin 3 → ℕ), i.1 + sa i.2 < N → inner ℝ (J2 u) (J2 (MN h i)) = 0) :
    2*κ*(N+1) * inner ℝ (J2 u) (J2 u) ≤ κ^2 * inner ℝ (J0 u) (J0 u) + ∑ k, inner ℝ (J1 k u) (J1 k u) := by
  obtain ⟨a, ha⟩ : ∃ a : NI →ₗ[ℝ] NI →ₗ[ℝ] ℝ, ∀ u v, a u v = κ^2 * inner ℝ (J0 u) (J0 v) + ∑ k, inner ℝ (J1 k u) (J1 k v) :=
    ⟨κ^2 • (innerₗ LL).compl₁₂ J0 J0 + ∑ k, (innerₗ LL).compl₁₂ (J1 k) (J1 k), by simp⟩
  rw [← ha]
  --> ⊢ 2 * κ * (↑N + 1) * inner ℝ (J2 u) (J2 u) ≤ (a u) u
  refine ladder J2 a (fun u v => by simp only [ha, real_inner_comm]) (fun u => by simp only [ha, real_inner_self_eq_norm_sq]; positivity) (MN h) (fun i => i.1 + sa i.2)
    (fun d => ((Set.finite_Iic d).prod (Set.finite_Iic fun _ : Fin 3 => d)).subset fun i hi => ?_) _ (by positivity) (fun ⟨e,α⟩ => ?_) (Mo_den h) N u hu
  --> d : ℕ;  i : ℕ × (Fin 3 → ℕ);  hi : i ∈ {i | i.1 + sa i.2 < d}  ⊢ i ∈ Set.Iic d ×ˢ Set.Iic fun x => d
  · simp [sa] at hi; /-> hi : i.1 + (i.2 0 + i.2 1 + i.2 2) < d -/ exact ⟨by simp; omega, fun k => by fin_cases k <;> simp <;> omega⟩
  --> x✝ : ℕ × (Fin 3 → ℕ);  e : ℕ;  α : Fin 3 → ℕ
  --> ⊢ ∃ g ∈ Submodule.span ℝ (MN h '' {j | j.1 + sa j.2 < (e, α).1 + sa (e, α).2}), ∀ (u : ↥NI), (a u) (MN h (e, α)) = 2 * κ * (↑((e, α).1 + sa (e, α).2) + 1) * inner ℝ (J2 u) (J2 (MN h (e, α))) + inner ℝ (J2 u) (J2 g)
  refine ⟨-((e*(e+1+2*sa α):ℝ) • MN h (e-1,α) + ∑ k, (α k * (α k - 1 : ℕ) : ℝ) • MN h (e+1, dn k (dn k α))), neg_mem (add_mem ?_ (sum_mem fun k _ => ?_)), fun u => ?_⟩
  --> ⊢ (↑e * (↑e + 1 + 2 * ↑(sa α))) • MN h (e - 1, α) ∈ …
  · by_cases z : e = 0
    --> z : e = 0
    · simp [z]
    --> z : ¬e = 0
    · exact Submodule.smul_mem _ _ (Submodule.subset_span ⟨_, by simp; omega, rfl⟩)
  --> k : Fin 3;  x✝ : k ∈ univ  ⊢ (↑(α k) * ↑(α k - 1)) • MN h (e + 1, dn k (dn k α)) ∈ …
  · by_cases z : α k - 1 = 0
    --> z : α k - 1 = 0
    · simp [z]
    --> z : ¬α k - 1 = 0
    · exact Submodule.smul_mem _ _ (Submodule.subset_span ⟨_, by fin_cases k <;> simp [sa, dn] at z ⊢ <;> omega, rfl⟩)
  --> hu : ∀ (i : ℕ × (Fin 3 → ℕ)), i.1 + sa i.2 < N → inner ℝ (J2 u✝) (J2 (MN h i)) = 0
  --> ⊢ (a u) (MN h (e, α)) = … + inner ℝ (J2 u) (J2 (-((↑e * (↑e + 1 + 2 * ↑(sa α))) • MN h (e - 1, α) + ∑ k, (↑(α k) * ↑(α k - 1)) • MN h (e + 1, dn k (dn k α)))))
  have B k : HI (fun x => pd k u.1 x * DM κ k (Mo κ) e α x + u.1 x * DM κ k (DM κ k (Mo κ)) e α x) 0 := by
    have d1 : MemLp (DM κ k (Mo κ) e α) 2 := DM_p 0 (fun _ _ => Mo_2 h) k (by omega)
    have d2 : MemLp (DM κ k (DM κ k (Mo κ)) e α) 1 := DM_p 0 (fun _ _ => DM_p (-1) (fun _ _ z => memLp_one_iff_integrable.2 (Mo_1 h z)) k) k (by omega)
    have I := (((ni u).p k).integrable_mul d1).add ((ni u).b.integrable_mul d2)
    --> I : Integrable (pd k ↑u * DM κ k (Mo κ) (↑e) α + ↑u * DM κ k (DM κ k (Mo κ)) (↑e) α) volume
    refine ⟨I, ibp0 (k := k) ((ni u).l.integrable_mul d1) I fun x hx => ?_⟩
    --> x : Space;  hx : x ≠ 0  ⊢ PD k (↑u * DM κ k (Mo κ) (↑e) α) (… + …) x
    have : PD k (DM κ k (Mo κ) e α) (DM κ k (DM κ k (Mo κ)) e α x) x := (((Mo_d k hx).const_mul _).add ((Mo_d k hx).const_mul _)).sub ((Mo_d k hx).const_mul _)
    exact ((PD_of ((ni u).d x hx)).mul this).congr_deriv (by simp)
  rw [ha, sum_congr rfl fun k _ => (sub_zero _).symm]
  --> ⊢ κ ^ 2 * inner ℝ (J0 u) (J0 (MN h (e, α))) + ∑ k, (inner ℝ ((J1 k) u) ((J1 k) (MN h (e, α))) - 0) = …
  refine (((J0_h ..).mul _).add (HI.sum _ fun k => (J1_h ..).sub (B k))).eq (((J2_h ..).mul _).add (J2_h ..)) ?_
  --> ⊢ ∀ᵐ (x : Space), κ ^ 2 * (↑u x * ↑(MN h (e, α)) x) + ∑ i, (pd i (↑u) x * pd i (↑(MN h (e, α))) x - (pd i (↑u) x * DM κ i (Mo κ) (↑e) α x + ↑u x * DM κ i (DM κ i (Mo κ)) (↑e) α x)) = … * (‖x‖⁻¹ * (↑u x * ↑(MN h (e, α)) x)) + ‖x‖⁻¹ * (↑u x * ↑… x)
  filter_upwards [ne0, ae_all_iff.2 (Mo_pd (κ := κ) (e := e) (α := α))] with x hx p
  --> x : Space;  hx : x ≠ 0;  p : ∀ (i : Fin 3), pd i (Mo κ (↑e) α) x = DM κ i (Mo κ) (↑e) α x
  --> ⊢ … = 2 * κ * (↑(e + sa α) + 1) * (‖x‖⁻¹ * (↑u x * ↑(MN h (e, α)) x)) + …
  have L := Mo_lap (κ := κ) (e := e) (α := α) hx
  --> L : κ ^ 2 * Mo κ (↑e) α x - ∑ k, DM κ k (DM κ k (Mo κ)) (↑e) α x = (2 * κ * (↑↑e + ↑(sa α) + 1) * Mo κ (↑e) α x - (↑↑e * (↑↑e + 1 + 2 * ↑(sa α)) * Mo κ (↑e - 1) α x + ∑ k, ↑(α k) * ↑(α k - 1) * Mo κ (↑e + 1) (dn k (dn k α)) x)) / ‖x‖
  have z : e * Mo κ (e-1:ℕ) α x = e * Mo κ (e-1) α x := by cases e <;> simp
  simp only [Fin.sum_univ_three, Submodule.coe_neg, Submodule.coe_add, Submodule.coe_smul, MN_e, p, Pi.neg_apply, Pi.add_apply, Pi.smul_apply, smul_eq_mul] at L ⊢
  --> L : κ ^ 2 * Mo κ (↑e) α x - (DM κ 0 (DM κ 0 (Mo κ)) (↑e) α x + DM κ 1 (DM κ 1 (Mo κ)) (↑e) α x + DM κ 2 (DM κ 2 (Mo κ)) (↑e) α x) = (… - (… + (↑(α 0) * ↑(α 0 - 1) * Mo κ (↑e + 1) (dn 0 (dn 0 α)) x + ↑(α 1) * ↑(α 1 - 1) * Mo κ (↑e + 1) (dn 1 (dn 1 α)) x + ↑(α 2) * ↑(α 2 - 1) * Mo κ (↑e + 1) (dn 2 (dn 2 α)) x))) / ‖x‖
  --> ⊢ (long)
  push_cast at L ⊢
  --> L : … = (2 * κ * (↑e + ↑(sa α) + 1) * Mo κ (↑e) α x - (↑e * (↑e + 1 + 2 * ↑(sa α)) * Mo κ (↑e - 1) α x + …)) / ‖x‖
  --> ⊢ (long)
  linear_combination u.1 x * L + u.1 x * ‖x‖⁻¹ * (e+1+2*sa α) * z

lemma int1 (f : XX 1 → ℝ) : ∫ z : Space, f (fun _ => z) = ∫ x, f x := ((volume_preserving_funUnique (Fin 1) Space).symm _).integral_comp' f
def s1 : Sch 1 →L[ℝ] 𝓢(Space, ℝ) := compCLMOfContinuousLinearEquiv ℝ (ContinuousLinearEquiv.funUnique (Fin 1) ℝ Space).symm
lemma s1_e (u z) : s1 u z = u fun _ => z := rfl
lemma s1_ip (u v) : ∫ z, s1 u z * s1 v z = ip u v := by rw [ip_e, ← int1]; /-> ⊢ ∫ (z : Space), (s1 u) z * (s1 v) z = ∫ (z : Space), (u fun x => z) * v fun x => z -/ rfl
def tN (R : Space) : Sch 1 →ₗ[ℝ] NI := ⟨⟨fun u => let v := compSubConstCLM ℝ (-R) (s1 u); ⟨v, fun _ _ => v.differentiableAt, v.memLp _, v.memLp _, fun k => (∂_{e3 k} v : 𝓢(Space,ℝ)).memLp 2 volume⟩, fun _ _ => rfl⟩, fun _ _ => rfl⟩
lemma tN_e (R u) : (tN R u).1 = fun z => s1 u (z + R) := by simp only [← sub_neg_eq_add]; /-> ⊢ ↑((tN R) u) = fun z => (s1 u) (z - -R) -/ rfl
lemma s1_d (u k z) : fderiv ℝ (s1 u) z (e3 k) = s1 (∂_{(ev 0 k : XX 1)} u) z := by
  have : (ContinuousLinearEquiv.funUnique (Fin 1) ℝ Space).symm (e3 k) = ev 0 k := by funext j; fin_cases j; /-> ⊢ … (e3 k) ((fun i => i) ⟨0, ⋯⟩) = ev 0 k ((fun i => i) ⟨0, ⋯⟩) -/ rfl
  rw [← this, s1, ← lineDerivOp_compCLMOfContinuousLinearEquiv]; /-> ⊢ (fderiv ℝ (⇑((compCLMOfContinuousLinearEquiv ℝ (ContinuousLinearEquiv.funUnique (Fin 1) ℝ Space).symm) u)) z) (e3 k) = (∂_{e3 k} ((compCLMOfContinuousLinearEquiv ℝ (ContinuousLinearEquiv.funUnique (Fin 1) ℝ Space).symm) u)) z -/ rfl
lemma hyd1 {κ : ℝ} (h : 0 < κ) (R) (N : ℕ) (u : Sch 1) (hu : ∀ i : ℕ × (Fin 3 → ℕ), i.1 + sa i.2 < N → inner ℝ (J2 (tN R u)) (J2 (MN h i)) = 0) :
    2*κ*(N+1) * Vf 1 R u u ≤ κ^2 * ip u u + 2 * Kin u u := by
  have := hyd h N _ hu
  --> this : 2 * κ * (↑N + 1) * inner ℝ (J2 ((tN R) u)) (J2 ((tN R) u)) ≤ κ ^ 2 * inner ℝ (J0 ((tN R) u)) (J0 ((tN R) u)) + ∑ k, inner ℝ ((J1 k) ((tN R) u)) ((J1 k) ((tN R) u))
  have A u : ∫ z, s1 u (z+R) * s1 u (z+R) = ip u u := by rw [← s1_ip]; /-> ⊢ ∫ (z : Space), (s1 u) (z + R) * (s1 u) (z + R) = ∫ (z : Space), (s1 u) z * (s1 u) z -/ exact integral_add_right_eq_self (fun z => s1 u z * s1 u z) R
  simp only [← (J2_h _ _).2, ← (J0_h _ _).2, ← (J1_h _ _ _).2, tN_e, pd, fderiv_comp_add_right, s1_d, A] at this
  --> this : 2 * κ * (↑N + 1) * ∫ (x : Space), ‖x‖⁻¹ * ((s1 u) (x + R) * (s1 u) (x + R)) ≤ κ ^ 2 * (ip u) u + ∑ x, (ip (∂_{ev 0 x} u)) (∂_{ev 0 x} u)
  rw [Vf, (adm_v ⟨0, rfl⟩ R).e, ← int1, ← integral_add_right_eq_self _ R]
  --> ⊢ 2 * κ * (↑N + 1) * ∫ (x : Space), (rr 1 R fun x_1 => x + R)⁻¹ * ((u fun x_1 => x + R) * u fun x_1 => x + R) ∂volume ≤ κ ^ 2 * (ip u) u + 2 * (Kin u) u
  simpa [Kin_e, rr, s1_e] using this
lemma hyd14 {κ : ℝ} (h : 0 < κ) (R) : ∃ l : Fin 14 → Sch 1 →ₗ[ℝ] ℝ, ∀ u, (∀ i, l i u = 0) → 8*κ * Vf 1 R u u ≤ κ^2 * ip u u + 2 * Kin u u := by
  let t : Fin 14 → ℕ × (Fin 3 → ℕ) := ![(0,![2,0,0]),(0,![0,2,0]),(0,![0,0,2]),(0,![1,1,0]),(0,![1,0,1]),(0,![0,1,1]),(0,![1,0,0]),(0,![0,1,0]),(0,![0,0,1]),(1,![1,0,0]),(1,![0,1,0]),(1,![0,0,1]),(0,![0,0,0]),(1,![0,0,0])]
  refine ⟨fun i => ((innerₗ LL).flip (J2 (MN h (t i)))).comp (J2.comp (tN R)), fun u hu => le_trans (by push_cast; linarith) (hyd1 h R 3 u fun ⟨e,α⟩ hi => ?_)⟩
  --> u : Sch 1
  --> hu : ∀ (i : Fin 14), ((fun i => (innerₗ ↥LL).flip (J2 (MN h (t i))) ∘ₗ J2 ∘ₗ tN R) i) u = 0
  --> x✝ : ℕ × (Fin 3 → ℕ);  e : ℕ;  α : Fin 3 → ℕ;  hi : (e, α).1 + sa (e, α).2 < 3
  --> ⊢ inner ℝ (J2 ((tN R) u)) (J2 (MN h (e, α))) = 0
  have hu : ∀ i, inner ℝ (J2 (tN R u)) (J2 (MN h (t i))) = 0 := hu
  have D : ∀ e < 3, ∀ a < 3, ∀ b < 3, ∀ c < 3, e+(a+b+c) < 3 → (e,![a,b,c]) ≠ (2,![0,0,0]) → ∃ i, t i = (e,![a,b,c]) := by
    intro e _ a _ b _ c _; /-> hi : (e✝, α).1 + sa (e✝, α).2 < 3;  a✝³ : e < 3;  a : ℕ;  a✝² : a < 3;  b : ℕ;  a✝¹ : b < 3;  c : ℕ;  a✝ : c < 3 -/ interval_cases e <;> interval_cases a <;> interval_cases b <;> interval_cases c <;> decide
  have : α = ![α 0, α 1, α 2] := by ext i; /-> i : Fin 3  ⊢ α i = ![α 0, α 1, α 2] i -/ fin_cases i <;> rfl
  simp only [sa] at hi
  --> hi : e + (α 0 + α 1 + α 2) < 3
  rw [this]
  --> ⊢ inner ℝ (J2 ((tN R) u)) (J2 (MN h (e, ![α 0, α 1, α 2]))) = 0
  by_cases z : (e,![α 0, α 1, α 2]) = (2,![0,0,0])
  --> z : (e, ![α 0, α 1, α 2]) = (2, ![0, 0, 0])
  · have : MN h (2,![0,0,0]) = MN h (t 0) + MN h (t 1) + MN h (t 2) := by ext x; simp [MN_e, t, Mo, zpow_ofNat, nsq]; /-> x : Space  ⊢ (x.ofLp 0 ^ 2 + x.ofLp 1 ^ 2 + x.ofLp 2 ^ 2) * rexp (-(κ * ‖x‖)) = x.ofLp 0 ^ 2 * rexp (-(κ * ‖x‖)) + x.ofLp 1 ^ 2 * rexp (-(κ * ‖x‖)) + x.ofLp 2 ^ 2 * rexp (-(κ * ‖x‖)) -/ ring
    simp only [z, this, map_add, inner_add_right, hu, add_zero]
  --> z : ¬(e, ![α 0, α 1, α 2]) = (2, ![0, 0, 0])
  · obtain ⟨i, q⟩ := D e (by omega) _ (by omega) _ (by omega) _ (by omega) hi z
    --> i : Fin 14;  q : t i = (e, ![α 0, α 1, α 2])
    rw [← q, hu]
section
open Matrix
variable {n : ℕ}
abbrev Mt (n : ℕ) := Matrix (Fin n) (Fin n) ℝ
variable {A B C D : Mt n}
lemma pd_u (h : A.PosDef) : IsUnit A.det := h.det_pos.ne'.isUnit
lemma pd_s (h : A.PosDef) (x y) : x ⬝ᵥ A *ᵥ y = y ⬝ᵥ A *ᵥ x := by
  rw [dotProduct_mulVec, ← mulVec_transpose, show Aᵀ = A from h.1, dotProduct_comm]
lemma pd_l (h : A.PosDef) (x) : A⁻¹ *ᵥ A *ᵥ x = x := by rw [mulVec_mulVec, nonsing_inv_mul _ (pd_u h), one_mulVec]
lemma pd_r (h : A.PosDef) (x) : A *ᵥ A⁻¹ *ᵥ x = x := by rw [mulVec_mulVec, mul_nonsing_inv _ (pd_u h), one_mulVec]
open MatrixOrder in
lemma pd_f (h : A.PosDef) : ∃ B : Mt n, |B.det| = √A.det ∧ B.det ≠ 0 ∧ ∀ x y, x ⬝ᵥ A *ᵥ y = (B *ᵥ x) ⬝ᵥ (B *ᵥ y) := by
  obtain ⟨B, e⟩ := CStarAlgebra.nonneg_iff_eq_star_mul_self.1 h.posSemidef.nonneg
  --> B : Matrix (Fin n) (Fin n) ℝ;  e : A = star B * B
  have e : A = Bᵀ * B := e
  refine ⟨B, by simp [e, sqrt_mul_self_eq_abs], fun z => by simpa [e, z] using h.det_pos, fun x y => ?_⟩
  --> x y : Fin n → ℝ
  rw [e, ← mulVec_mulVec, dotProduct_mulVec, vecMul_transpose]
lemma gau_c (h : A.PosDef) (b : Fin n → ℝ) : ∫ x, (rexp (-(x ⬝ᵥ A *ᵥ x)) : ℂ) * Complex.exp ((b ⬝ᵥ x : ℝ) * Complex.I) = (√π^n / √A.det * rexp (-(b ⬝ᵥ A⁻¹ *ᵥ b)/4) : ℝ) := by
  obtain ⟨B, d, d0, e⟩ := pd_f h
  --> B : Mt n;  d : |det B| = √(det A);  d0 : det B ≠ 0
  --> e : ∀ (x y : Fin n → ℝ), x ⬝ᵥ A *ᵥ y = B *ᵥ x ⬝ᵥ B *ᵥ y
  obtain ⟨c, rfl⟩ : ∃ c, A *ᵥ c = b := ⟨_, pd_r h b⟩
  --> ⊢ ∫ (x : Fin n → ℝ), ↑(rexp (-(x ⬝ᵥ A *ᵥ x))) * Complex.exp (↑(A *ᵥ c ⬝ᵥ x) * Complex.I) = ↑(√π ^ n / √(det A) * rexp (-(A *ᵥ c ⬝ᵥ A⁻¹ *ᵥ A *ᵥ c) / 4))
  simp only [pd_l h, dotProduct_comm (A *ᵥ c), e]
  --> ⊢ ∫ (x : Fin n → ℝ), ↑(rexp (-(B *ᵥ x ⬝ᵥ B *ᵥ x))) * Complex.exp (↑(B *ᵥ x ⬝ᵥ B *ᵥ c) * Complex.I) = ↑(√π ^ n / √(det A) * rexp (-(B *ᵥ c ⬝ᵥ B *ᵥ c) / 4))
  generalize B *ᵥ c = c
  --> ⊢ ∫ (x : Fin n → ℝ), ↑(rexp (-(B *ᵥ x ⬝ᵥ B *ᵥ x))) * Complex.exp (↑(B *ᵥ x ⬝ᵥ c) * Complex.I) = ↑(√π ^ n / √(det A) * rexp (-(c ⬝ᵥ c) / 4))
  have := integral_map (μ := volume) (toLin' B).continuous_of_finiteDimensional.aemeasurable (f := fun x => (rexp (-(x ⬝ᵥ x)) : ℂ) * Complex.exp ((x ⬝ᵥ c : ℝ) * Complex.I)) (Continuous.aestronglyMeasurable (by fun_prop))
  --> this : ∫ (y : Fin n → ℝ), ↑(rexp (-(y ⬝ᵥ y))) * Complex.exp (↑(y ⬝ᵥ c) * Complex.I) ∂Measure.map (⇑(toLin' B)) volume = ∫ (x : Fin n → ℝ), ↑(rexp (-((toLin' B) x ⬝ᵥ (toLin' B) x))) * Complex.exp (↑((toLin' B) x ⬝ᵥ c) * Complex.I)
  refine this.symm.trans ?_
  --> ⊢ ∫ (y : Fin n → ℝ), ↑(rexp (-(y ⬝ᵥ y))) * Complex.exp (↑(y ⬝ᵥ c) * Complex.I) ∂Measure.map (⇑(toLin' B)) volume = …
  rw [Measure.map_linearMap_addHaar_eq_smul_addHaar _ (by simpa), integral_smul_measure, ENNReal.toReal_ofReal (abs_nonneg _), LinearMap.det_toLin', abs_inv, d]
  --> ⊢ (√(det A))⁻¹ • ∫ (x : Fin n → ℝ), ↑(rexp (-(x ⬝ᵥ x))) * Complex.exp (↑(x ⬝ᵥ c) * Complex.I) ∂volume = …
  have G := GaussianFourier.integral_cexp_neg_sum_mul_add (b := fun _ : Fin n => 1) (by simp) (fun i => c i * Complex.I)
  --> G : ∫ (v : Fin n → ℝ), Complex.exp (-∑ i, 1 * ↑(v i) ^ 2 + ∑ i, ↑(c i) * Complex.I * ↑(v i)) = ∏ i, (↑π / 1) ^ (1 / 2) * Complex.exp ((↑(c i) * Complex.I) ^ 2 / (4 * 1))
  have p : (π:ℂ)^(1/2:ℂ) = √π := by rw [sqrt_eq_rpow, Complex.ofReal_cpow pi_pos.le]; /-> ⊢ ↑π ^ (1 / 2) = ↑π ^ ↑(1 / 2) -/ simp
  simp only [div_one, p, prod_mul_distrib, ← Complex.exp_sum, mul_pow, Complex.I_sq] at G
  --> G : … = (∏ x, ↑√π) * Complex.exp (∑ x, ↑(c x) ^ 2 * -1 / (4 * 1))
  refine (congrArg ((√A.det)⁻¹ • ·) (Eq.trans ?_ G)).trans ?_
  swap
  --> ⊢ (√(det A))⁻¹ • ((∏ x, ↑√π) * Complex.exp (∑ x, ↑(c x) ^ 2 * -1 / (4 * 1))) = …
  · simp [dotProduct, ← sum_div, sq]; /-> ⊢ (↑√(det A))⁻¹ * (↑√π ^ n * Complex.exp ((-∑ x, ↑(c x) * ↑(c x)) / 4)) = ↑√π ^ n / ↑√(det A) * Complex.exp ((-∑ x, ↑(c x) * ↑(c x)) / 4) -/ ring
  --> ⊢ … = ∫ (v : Fin n → ℝ), Complex.exp (-∑ i, 1 * ↑(v i) ^ 2 + ∑ i, ↑(c i) * Complex.I * ↑(v i))
  · congr 1; ext x; /-> x : Fin n → ℝ  ⊢ … = Complex.exp (-∑ i, 1 * ↑(x i) ^ 2 + ∑ i, ↑(c i) * Complex.I * ↑(x i)) -/ simp [dotProduct, Complex.exp_add, sq, mul_sum, mul_comm, mul_left_comm]
lemma gau_r (h : A.PosDef) : ∫ x, rexp (-(x ⬝ᵥ A *ᵥ x)) = √π^n / √A.det := by
  apply Complex.ofReal_injective; rw [← integral_complex_ofReal]; /-> ⊢ ∫ (x : Fin n → ℝ), ↑(rexp (-(x ⬝ᵥ A *ᵥ x))) = ↑(√π ^ n / √(det A)) -/ simpa using gau_c h 0
lemma pd_sh (h : A.PosDef) (z w) (l : ℝ) : (z + l • A⁻¹ *ᵥ w) ⬝ᵥ A *ᵥ (z + l • A⁻¹ *ᵥ w) = z ⬝ᵥ A *ᵥ z + 2*l*(w ⬝ᵥ z) + l^2 * (w ⬝ᵥ A⁻¹ *ᵥ w) := by
  simp only [add_dotProduct, smul_dotProduct, pd_s h (A⁻¹ *ᵥ w)]
  --> ⊢ z ⬝ᵥ A *ᵥ (z + l • A⁻¹ *ᵥ w) + l • (z ⬝ᵥ A *ᵥ A⁻¹ *ᵥ w + l • (A⁻¹ *ᵥ w ⬝ᵥ A *ᵥ A⁻¹ *ᵥ w)) = …
  simp only [mulVec_add, mulVec_smul, pd_r h, dotProduct_add, dotProduct_smul, dotProduct_comm _ w, smul_eq_mul]; /-> ⊢ z ⬝ᵥ A *ᵥ z + l * w ⬝ᵥ z + l * (w ⬝ᵥ z + l * w ⬝ᵥ A⁻¹ *ᵥ w) = … -/ ring
lemma gau_w (h : A.PosDef) (w) (m : ℝ) {σ u : ℝ} (hs : w ⬝ᵥ A⁻¹ *ᵥ w = σ) (hu : 0 ≤ u) :
    ∫ x, rexp (-(x ⬝ᵥ A *ᵥ x) - u*(w ⬝ᵥ x + m)^2) = √π^n / √A.det * (rexp (-u*m^2/(1+u*σ)) / √(1+u*σ)) := by
  have s0 : 0 ≤ σ := hs ▸ h.inv.posSemidef.dotProduct_mulVec_nonneg w
  have P : (A + u • vecMulVec w w).PosDef := h.add_posSemidef ((posSemidef_vecMulVec_self_star w).smul hu)
  have d : (A + u • vecMulVec w w).det = A.det * (1+u*σ) := by
    have : A + u • vecMulVec w w = A * (1 + vecMulVec (u • A⁻¹ *ᵥ w) w) := by rw [mul_add, mul_vecMulVec, mulVec_smul, pd_r h]; /-> ⊢ A + u • vecMulVec w w = A * 1 + vecMulVec (u • w) w -/ simp
    rw [this, det_mul, vecMulVec_eq Unit, det_one_add_replicateCol_mul_replicateRow]; /-> ⊢ det A * (1 + w ⬝ᵥ u • A⁻¹ *ᵥ w) = det A * (1 + u * σ) -/ simp [hs]
  have := congrArg (· * rexp (-u*m^2/(1+u*σ))) (gau_r P)
  --> this : (∫ (x : Fin n → ℝ), rexp (-(x ⬝ᵥ (A + u • vecMulVec w w) *ᵥ x))) * rexp (-u * m ^ 2 / (1 + u * σ)) = √π ^ n / √(det (A + u • vecMulVec w w)) * rexp (-u * m ^ 2 / (1 + u * σ))
  simp only [d, sqrt_mul h.det_pos.le, ← integral_mul_const] at this
  --> this : ∫ (a : Fin n → ℝ), rexp (-(a ⬝ᵥ (A + u • vecMulVec w w) *ᵥ a)) * rexp (-u * m ^ 2 / (1 + u * σ)) = √π ^ n / (√(det A) * √(1 + u * σ)) * rexp (-u * m ^ 2 / (1 + u * σ))
  rw [← integral_add_right_eq_self _ ((-u*m/(1+u*σ)) • A⁻¹ *ᵥ w)]
  --> ⊢ ∫ (x : Fin n → ℝ), rexp (-((x + (-u * m / (1 + u * σ)) • A⁻¹ *ᵥ w) ⬝ᵥ A *ᵥ (x + (-u * m / (1 + u * σ)) • A⁻¹ *ᵥ w)) - u * (w ⬝ᵥ (x + (-u * m / (1 + u * σ)) • A⁻¹ *ᵥ w) + m) ^ 2) ∂volume = …
  refine Eq.trans ?_ (this.trans (by ring))
  --> ⊢ … = ∫ (a : Fin n → ℝ), rexp (-(a ⬝ᵥ (A + u • vecMulVec w w) *ᵥ a)) * rexp (-u * m ^ 2 / (1 + u * σ))
  congr 1; ext x; rw [← exp_add, pd_sh h]; congr 1
  --> x : Fin n → ℝ
  --> ⊢ -(x ⬝ᵥ A *ᵥ x + 2 * (-u * m / (1 + u * σ)) * w ⬝ᵥ x + (-u * m / (1 + u * σ)) ^ 2 * w ⬝ᵥ A⁻¹ *ᵥ w) - … = -(x ⬝ᵥ (A + u • vecMulVec w w) *ᵥ x) + -u * m ^ 2 / (1 + u * σ)
  simp [add_mulVec, smul_mulVec, vecMulVec_mulVec, hs, dotProduct_comm x w]; field_simp; /-> ⊢ -(u ^ 2 * m ^ 2 * σ) + (1 + u * σ) * (u * m * 2 * w ⬝ᵥ x + -((1 + u * σ) * x ⬝ᵥ A *ᵥ x)) - u * ((1 + u * σ) * w ⬝ᵥ x + -(u * m * σ) + m * (1 + u * σ)) ^ 2 = (1 + u * σ) * ((1 + u * σ) * (-(u * (w ⬝ᵥ x) ^ 2) + -(x ⬝ᵥ A *ᵥ x)) + -(u * m ^ 2)) -/ ring
def gm (C : Mt n) (y : Fin n → ℝ) := rexp (-(y ⬝ᵥ C⁻¹ *ᵥ y)) / √C.det
lemma inv_sum (c : C.PosDef) (d : D.PosDef) : C⁻¹ + D⁻¹ = D⁻¹ * (C+D) * C⁻¹ := by
  simp [mul_add, add_mul, c.det_pos.ne', d.det_pos.ne', add_comm]
def sg (C D : Mt n) (w : Fin n → ℝ) := (C *ᵥ w) ⬝ᵥ (C+D)⁻¹ *ᵥ D *ᵥ w
def mn (C D : Mt n) (w s t : Fin n → ℝ) := w ⬝ᵥ s - (C *ᵥ w) ⬝ᵥ (C+D)⁻¹ *ᵥ (s-t)
lemma sg_e (c : C.PosDef) (d : D.PosDef) (w) : w ⬝ᵥ (C⁻¹+D⁻¹)⁻¹ *ᵥ w = sg C D w := by
  simp only [inv_sum c d, Matrix.mul_inv_rev, nonsing_inv_nonsing_inv _ (pd_u c), nonsing_inv_nonsing_inv _ (pd_u d), ← mulVec_mulVec]
  --> ⊢ w ⬝ᵥ C *ᵥ (C + D)⁻¹ *ᵥ D *ᵥ w = sg C D w
  rw [pd_s c, dotProduct_comm, sg]
lemma gm_w (c : C.PosDef) (d : D.PosDef) (s t w) (R : ℝ) {u : ℝ} (hu : 0 ≤ u) : ∫ x, gm C (x-s) * gm D (x-t) * rexp (-u*(w ⬝ᵥ x - R)^2) =
    √π^n * gm (C+D) (s-t) * (rexp (-u*(mn C D w s t - R)^2/(1+u*sg C D w)) / √(1+u*sg C D w)) := by
  have := congrArg (· * (rexp (-((s-t) ⬝ᵥ (C+D)⁻¹ *ᵥ (s-t))) / √C.det / √D.det)) (gau_w (c.inv.add d.inv) w (mn C D w s t - R) (sg_e c d w) hu)
  --> this : (∫ (x : Fin n → ℝ), rexp (-(x ⬝ᵥ (C⁻¹ + D⁻¹) *ᵥ x) - u * (w ⬝ᵥ x + (mn C D w s t - R)) ^ 2)) * (rexp (-((s - t) ⬝ᵥ (C + D)⁻¹ *ᵥ (s - t))) / √(det C) / √(det D)) = √π ^ n / √(C⁻¹ + D⁻¹).det * (rexp (-u * (mn C D w s t - R) ^ 2 / (1 + u * sg C D w)) / √(1 + u * sg C D w)) * (rexp (-((s - t) ⬝ᵥ (C + D)⁻¹ *ᵥ (s - t))) / √(det C) / √(det D))
  simp only [← integral_mul_const] at this
  --> this : ∫ (a : Fin n → ℝ), rexp (-(a ⬝ᵥ (C⁻¹ + D⁻¹) *ᵥ a) - u * (w ⬝ᵥ a + (mn C D w s t - R)) ^ 2) * … = …
  have c0 := c.det_pos; have d0 := d.det_pos; have e0 := (c.add d).det_pos
  --> c0 : 0 < det C;  d0 : 0 < det D;  e0 : 0 < (C + D).det
  refine Eq.trans ?_ (this.trans ?_)
  --> ⊢ … = ∫ (a : Fin n → ℝ), rexp (-(a ⬝ᵥ (C⁻¹ + D⁻¹) *ᵥ a) - u * (w ⬝ᵥ a + (mn C D w s t - R)) ^ 2) * (rexp (-((s - t) ⬝ᵥ (C + D)⁻¹ *ᵥ (s - t))) / √(det C) / √(det D))
  · have e := pd_r (c.add d) (s-t)
    --> e : (C + D) *ᵥ (C + D)⁻¹ *ᵥ (s - t) = s - t
    unfold mn
    --> ⊢ … = ∫ (a : Fin n → ℝ), rexp (-(a ⬝ᵥ (C⁻¹ + D⁻¹) *ᵥ a) - u * (w ⬝ᵥ a + (w ⬝ᵥ s - C *ᵥ w ⬝ᵥ (C + D)⁻¹ *ᵥ (s - t) - R)) ^ 2) * …
    generalize (C+D)⁻¹ *ᵥ (s-t) = y at *
    --> y : Fin n → ℝ
    --> this : ∫ (a : Fin n → ℝ), … * (rexp (-((s - t) ⬝ᵥ y)) / √(det C) / √(det D)) = … * (rexp (-((s - t) ⬝ᵥ y)) / √(det C) / √(det D))
    --> e : (C + D) *ᵥ y = s - t
    --> ⊢ … = ∫ (a : Fin n → ℝ), rexp (-(a ⬝ᵥ (C⁻¹ + D⁻¹) *ᵥ a) - u * (w ⬝ᵥ a + (w ⬝ᵥ s - C *ᵥ w ⬝ᵥ y - R)) ^ 2) * (rexp (-((s - t) ⬝ᵥ y)) / √(det C) / √(det D))
    rw [← integral_add_right_eq_self _ (s - C *ᵥ y)]; congr 1; ext x
    --> x : Fin n → ℝ
    --> ⊢ gm C (x + (s - C *ᵥ y) - s) * gm D (x + (s - C *ᵥ y) - t) * rexp (-u * (w ⬝ᵥ (x + (s - C *ᵥ y)) - R) ^ 2) = rexp (-(x ⬝ᵥ (C⁻¹ + D⁻¹) *ᵥ x) - u * (w ⬝ᵥ x + (w ⬝ᵥ s - C *ᵥ w ⬝ᵥ y - R)) ^ 2) * …
    rw [add_mulVec] at e
    --> e : C *ᵥ y + D *ᵥ y = s - t
    have a := pd_sh c.inv x y (-1); have b := pd_sh d.inv x y 1
    --> a : (x + -1 • C⁻¹⁻¹ *ᵥ y) ⬝ᵥ C⁻¹ *ᵥ (x + -1 • C⁻¹⁻¹ *ᵥ y) = x ⬝ᵥ C⁻¹ *ᵥ x + 2 * -1 * y ⬝ᵥ x + (-1) ^ 2 * y ⬝ᵥ C⁻¹⁻¹ *ᵥ y
    --> b : (x + 1 • D⁻¹⁻¹ *ᵥ y) ⬝ᵥ D⁻¹ *ᵥ (x + 1 • D⁻¹⁻¹ *ᵥ y) = x ⬝ᵥ D⁻¹ *ᵥ x + 2 * 1 * y ⬝ᵥ x + 1 ^ 2 * y ⬝ᵥ D⁻¹⁻¹ *ᵥ y
    rw [nonsing_inv_nonsing_inv _ (pd_u ‹_›)] at a b
    --> a : (x + -1 • C *ᵥ y) ⬝ᵥ C⁻¹ *ᵥ (x + -1 • C *ᵥ y) = x ⬝ᵥ C⁻¹ *ᵥ x + 2 * -1 * y ⬝ᵥ x + (-1) ^ 2 * y ⬝ᵥ C *ᵥ y
    --> b : (x + 1 • D *ᵥ y) ⬝ᵥ D⁻¹ *ᵥ (x + 1 • D *ᵥ y) = x ⬝ᵥ D⁻¹ *ᵥ x + 2 * 1 * y ⬝ᵥ x + 1 ^ 2 * y ⬝ᵥ D *ᵥ y
    rw [show x + (s - C *ᵥ y) - s = x + (-1:ℝ) • C *ᵥ y by module, show x + (s - C *ᵥ y) - t = x + (1:ℝ) • D *ᵥ y by linear_combination (norm := module) -e, gm, gm, a, b, ← e]
    --> ⊢ rexp (-(x ⬝ᵥ C⁻¹ *ᵥ x + 2 * -1 * y ⬝ᵥ x + (-1) ^ 2 * y ⬝ᵥ C *ᵥ y)) / √(det C) * (rexp (-(x ⬝ᵥ D⁻¹ *ᵥ x + 2 * 1 * y ⬝ᵥ x + 1 ^ 2 * y ⬝ᵥ D *ᵥ y)) / √(det D)) * … = … * (rexp (-((C *ᵥ y + D *ᵥ y) ⬝ᵥ y)) / √(det C) / √(det D))
    simp only [add_mulVec, dotProduct_add, dotProduct_sub, dotProduct_comm _ y, pd_s c w y]
    --> ⊢ … * rexp (-u * (w ⬝ᵥ x + (w ⬝ᵥ s - y ⬝ᵥ C *ᵥ w) - R) ^ 2) = rexp (-(x ⬝ᵥ C⁻¹ *ᵥ x + x ⬝ᵥ D⁻¹ *ᵥ x) - u * (w ⬝ᵥ x + (w ⬝ᵥ s - y ⬝ᵥ C *ᵥ w - R)) ^ 2) * (rexp (-(y ⬝ᵥ C *ᵥ y + y ⬝ᵥ D *ᵥ y)) / √(det C) / √(det D))
    field_simp; simp only [← exp_add]; congr 1; /-> ⊢ -(x ⬝ᵥ C⁻¹ *ᵥ x + -(2 * y ⬝ᵥ x) + y ⬝ᵥ C *ᵥ y) + -(x ⬝ᵥ D⁻¹ *ᵥ x + 2 * y ⬝ᵥ x + y ⬝ᵥ D *ᵥ y) + -(u * …) = -(x ⬝ᵥ C⁻¹ *ᵥ x + x ⬝ᵥ D⁻¹ *ᵥ x) - … + -(y ⬝ᵥ C *ᵥ y + y ⬝ᵥ D *ᵥ y) -/ ring
  --> ⊢ √π ^ n / √(C⁻¹ + D⁻¹).det * … * (rexp (-((s - t) ⬝ᵥ (C + D)⁻¹ *ᵥ (s - t))) / √(det C) / √(det D)) = √π ^ n * gm (C + D) (s - t) * (rexp (-u * (mn C D w s t - R) ^ 2 / (1 + u * sg C D w)) / √(1 + u * sg C D w))
  · simp only [inv_sum c d, det_mul, det_nonsing_inv, Ring.inverse_eq_inv', gm]
    --> ⊢ √π ^ n / √((det D)⁻¹ * det (C + D) * (det C)⁻¹) * … * … = √π ^ n * (rexp (-((s - t) ⬝ᵥ (C + D)⁻¹ *ᵥ (s - t))) / √(det (C + D))) * …
    rw [sqrt_mul (by positivity), sqrt_mul (by positivity), sqrt_inv, sqrt_inv]; /-> ⊢ √π ^ n / ((√(det D))⁻¹ * √(det (C + D)) * (√(det C))⁻¹) * … * … = … -/ field_simp
lemma std_g : ∃ g : 𝓢(EE n, ℝ), ∀ x, g x = rexp (-‖x‖^2) := by
  have T := (Function.hasTemperateGrowth_norm_sq (EE n)).neg
  --> T : Function.HasTemperateGrowth (-fun x => ‖x‖ ^ 2)
  refine ⟨⟨rexp ∘ (-fun x => ‖x‖^2), contDiff_exp.comp T.1, fun k m => ?_⟩, fun _ => rfl⟩
  --> k m : ℕ  ⊢ ∃ C, ∀ (x : EE n), ‖x‖ ^ k * ‖iteratedFDeriv ℝ m (rexp ∘ (-fun x => ‖x‖ ^ 2)) x‖ ≤ C
  obtain ⟨l, C, C0, h⟩ := T.norm_iteratedFDeriv_le_uniform m
  --> l : ℕ;  C : ℝ;  C0 : 0 ≤ C
  --> h : ∀ N ≤ m, ∀ (x : EE n), ‖iteratedFDeriv ℝ N (-fun x => ‖x‖ ^ 2) x‖ ≤ C * (1 + ‖x‖) ^ l
  refine ⟨m.factorial * (C+1)^m * (rexp 2 * (k+l*m).factorial), fun x => ?_⟩
  --> x : EE n  ⊢ … ≤ ↑m.factorial * (C + 1) ^ m * (rexp 2 * ↑(k + l * m).factorial)
  have o : 1 ≤ (1+‖x‖)^l := one_le_pow₀ (by simp)
  have := norm_iteratedFDeriv_comp_le contDiff_exp T.1 (n := m) (mod_cast le_top) x (C := rexp (-‖x‖^2)) (D := (C+1)*(1+‖x‖)^l)
    (fun i _ => by simp [norm_iteratedFDeriv_eq_norm_iteratedDeriv, iteratedDeriv_eq_iterate]) (fun i a b => (h i b x).trans (le_trans (by linarith) (le_self_pow₀ (by nlinarith) (by omega))))
  --> this : ‖iteratedFDeriv ℝ m (rexp ∘ (-fun x => ‖x‖ ^ 2)) x‖ ≤ ↑m.factorial * rexp (-‖x‖ ^ 2) * ((C + 1) * (1 + ‖x‖) ^ l) ^ m
  have b := (pow_div_factorial_le_exp (1+‖x‖) (by positivity) (k+l*m)).trans (exp_le_exp.2 (show _ ≤ 2 - -‖x‖^2 by nlinarith [sq_nonneg (‖x‖-1), sq_nonneg ‖x‖]))
  --> b : (1 + ‖x‖) ^ (k + l * m) / ↑(k + l * m).factorial ≤ rexp (2 - -‖x‖ ^ 2)
  rw [exp_sub, div_le_div_iff₀ (by positivity) (by positivity)] at b
  --> b : (1 + ‖x‖) ^ (k + l * m) * rexp (-‖x‖ ^ 2) ≤ rexp 2 * ↑(k + l * m).factorial
  grw [this, ← b, show ‖x‖^k ≤ (1+‖x‖)^k by gcongr; /-> ⊢ ‖x‖ ≤ 1 + ‖x‖ -/ simp]
  --> ⊢ (1 + ‖x‖) ^ k * (↑m.factorial * rexp (-‖x‖ ^ 2) * ((C + 1) * (1 + ‖x‖) ^ l) ^ m) ≤ ↑m.factorial * (C + 1) ^ m * ((1 + ‖x‖) ^ (k + l * m) * rexp (-‖x‖ ^ 2))
  rw [mul_pow, ← pow_mul, pow_add]; generalize 1+‖x‖ = y; generalize C+1 = z; /-> y z : ℝ  ⊢ y ^ k * (↑m.factorial * rexp (-‖x‖ ^ 2) * (z ^ m * y ^ (l * m))) ≤ ↑m.factorial * z ^ m * (y ^ k * y ^ (l * m) * rexp (-‖x‖ ^ 2)) -/ exact le_of_eq (by ring)
def cn (n : ℕ) : ℝ := (√√π)⁻¹ ^ n
lemma cn_e (n) : cn n ^ 2 * √π^n = 1 := by rw [cn, pow_right_comm, ← mul_pow, inv_pow, sq_sqrt (sqrt_nonneg _), inv_mul_cancel₀ (by positivity), one_pow]
def Gs (C : Mt n) (s : Fin 3 → Fin n → ℝ) : Sch n := Classical.epsilon fun g => ∀ x, g x = ∏ k, cn n * gm C ((fun i => x i k) - s k)
lemma Gs_e (c : C.PosDef) (s) : ∀ x, Gs C s x = ∏ k, cn n * gm C ((fun i => x i k) - s k) := by
  apply Classical.epsilon_spec (p := fun g : Sch n => ∀ x, g x = ∏ k, cn n * gm C ((fun i => x i k) - s k))
  --> ⊢ ∃ y, ∀ (x : XX n), y x = ∏ k, cn n * gm C ((fun i => (x i).ofLp k) - s k)
  obtain ⟨g, hg⟩ := std_g (n := n)
  --> g : 𝓢(EE n, ℝ);  hg : ∀ (x : EE n), g x = rexp (-‖x‖ ^ 2)
  obtain ⟨B, _, d0, e⟩ := pd_f c.inv
  --> B : Mt n;  left✝ : |det B| = √C⁻¹.det;  d0 : det B ≠ 0
  --> e : ∀ (x y : Fin n → ℝ), x ⬝ᵥ C⁻¹ *ᵥ y = B *ᵥ x ⬝ᵥ B *ᵥ y
  let L := trn.trans (((LinearEquiv.piCongrRight fun _ : Fin 3 => B.toLinearEquiv' (B.invertibleOfIsUnitDet d0.isUnit)).toContinuousLinearEquiv.trans trn.symm).trans fl)
  refine ⟨(cn n/√C.det)^3 • compSubConstCLM ℝ (trn.symm s) (compCLMOfContinuousLinearEquiv ℝ L g), fun x => ?_⟩
  --> x : XX n
  --> ⊢ ((cn n / √(det C)) ^ 3 • (compSubConstCLM ℝ (trn.symm s)) ((compCLMOfContinuousLinearEquiv ℝ L) g)) x = …
  have q p : L (x - trn.symm s) p = (B *ᵥ ((fun i => x i p.2) - s p.2)) p.1 := rfl
  change _ * g (L (x - trn.symm s)) = _
  --> ⊢ (cn n / √(det C)) ^ 3 * g (L (x - trn.symm s)) = ∏ k, cn n * gm C ((fun i => (x i).ofLp k) - s k)
  simp only [hg, gm, e, EuclideanSpace.norm_sq_eq, q, Fintype.sum_prod_type_right, norm_eq_abs, sq_abs]
  --> ⊢ (cn n / √(det C)) ^ 3 * rexp (-∑ x_1, ∑ x_2, (B *ᵥ ((fun i => (x i).ofLp x_1) - s x_1)) x_2 ^ 2) = ∏ x_1, cn n * (rexp (-(B *ᵥ ((fun i => (x i).ofLp x_1) - s x_1) ⬝ᵥ B *ᵥ ((fun i => (x i).ofLp x_1) - s x_1))) / √(det C))
  simp only [Fin.sum_univ_three, Fin.prod_univ_three, neg_add, exp_add, dotProduct, sq]; ring
lemma pd_p (c : C.PosDef) (σ : Equiv.Perm (Fin n)) : (C.submatrix σ σ).PosDef := c.submatrix σ.injective
lemma Gs_act (c : C.PosDef) (s) (σ : Equiv.Perm (Fin n)) : act σ (Gs C s) = Gs (C.submatrix σ σ) fun k => s k ∘ σ := by
  ext x; rw [act_e, Gs_e c, Gs_e (pd_p c σ)]
  --> x : XX n
  --> ⊢ ∏ k, cn n * gm C ((fun i => ((x ∘ ⇑(Equiv.symm σ)) i).ofLp k) - s k) = ∏ k, cn n * gm (submatrix C ⇑σ ⇑σ) ((fun i => (x i).ofLp k) - s k ∘ ⇑σ)
  refine prod_congr rfl fun k _ => ?_
  --> k : Fin 3;  x✝ : k ∈ univ
  --> ⊢ cn n * gm C ((fun i => ((x ∘ ⇑(Equiv.symm σ)) i).ofLp k) - s k) = cn n * gm (submatrix C ⇑σ ⇑σ) ((fun i => (x i).ofLp k) - s k ∘ ⇑σ)
  simp only [gm, inv_submatrix_equiv, det_submatrix_equiv_self]; congr 4
  --> ⊢ … ⬝ᵥ C⁻¹ *ᵥ ((fun i => ((x ∘ ⇑(Equiv.symm σ)) i).ofLp k) - s k) = … ⬝ᵥ C⁻¹.submatrix ⇑σ ⇑σ *ᵥ ((fun i => (x i).ofLp k) - s k ∘ ⇑σ)
  simp only [dotProduct, mulVec]; rw [← Equiv.sum_comp σ]; congr 1; ext i; rw [← Equiv.sum_comp σ]; /-> i : Fin n  ⊢ … (σ i) * ∑ i_1, C⁻¹ (σ i) (σ i_1) * … (σ i_1) = … i * ∑ x_1, C⁻¹.submatrix (⇑σ) (⇑σ) i x_1 * … x_1 -/ simp
def Ov (C : Mt n) (δ : Fin 3 → Fin n → ℝ) := ∏ k, gm C (δ k)
lemma Gs_F (c : C.PosDef) (s y) : Ft (Gs C s) y = ∏ k, ((cn n * √π^n * rexp (-π^2 * ((fun i => y i k) ⬝ᵥ C *ᵥ fun i => y i k)) : ℝ) * Complex.exp ((-2*π* (s k ⬝ᵥ fun i => y i k) : ℝ) * Complex.I)) := by
  rw [Ft_e]
  --> ⊢ ∫ (x : XX n), Complex.exp (↑(-2 * π * dt x y) * Complex.I) * ↑((Gs C s) x) = …
  refine Eq.trans ?_ ((int_cart fun k x => Complex.exp ((-2*π* (x ⬝ᵥ fun i => y i k) : ℝ) * Complex.I) * (cn n * gm C (x - s k) : ℝ)).trans (prod_congr rfl fun k _ => ?_))
  --> ⊢ … = ∫ (x : XX n), ∏ k, Complex.exp (↑(-2 * π * (fun i => (x i).ofLp k) ⬝ᵥ fun i => (y i).ofLp k) * Complex.I) * ↑(cn n * gm C ((fun i => (x i).ofLp k) - s k))
  · congr 1; ext x; rw [prod_mul_distrib, Gs_e c, Complex.ofReal_prod, ← Complex.exp_sum, ← sum_mul, ← Complex.ofReal_sum, ← mul_sum, dt, sum_comm]; /-> x : XX n  ⊢ Complex.exp (↑(-2 * π * ∑ y_1, ∑ x_1, (x x_1).ofLp y_1 * (y x_1).ofLp y_1) * Complex.I) * ∏ i, ↑(cn n * gm C ((fun i_1 => (x i_1).ofLp i) - s i)) = Complex.exp (↑(-2 * π * ∑ i, (fun i_1 => (x i_1).ofLp i) ⬝ᵥ fun i_1 => (y i_1).ofLp i) * Complex.I) * ∏ x_1, ↑(cn n * gm C ((fun i => (x i).ofLp x_1) - s x_1)) -/ rfl
  --> k : Fin 3;  x✝ : k ∈ univ
  --> ⊢ ∫ (y_1 : Fin n → ℝ), Complex.exp (↑(-2 * π * y_1 ⬝ᵥ fun i => (y i).ofLp k) * Complex.I) * ↑(cn n * gm C (y_1 - s k)) = …
  generalize (fun i => y i k) = y
  --> y : Fin n → (fun x => ℝ) k
  --> ⊢ ∫ (y_1 : Fin n → ℝ), Complex.exp (↑(-2 * π * y_1 ⬝ᵥ y) * Complex.I) * ↑(cn n * gm C (y_1 - s k)) = ↑(cn n * √π ^ n * rexp (-π ^ 2 * y ⬝ᵥ C *ᵥ y)) * Complex.exp (↑(-2 * π * s k ⬝ᵥ y) * Complex.I)
  have := congrArg (fun z : ℂ => z * (cn n / √C.det : ℝ) * Complex.exp ((-2*π* (s k ⬝ᵥ y) : ℝ) * Complex.I)) (gau_c c.inv ((-2*π) • y))
  --> this : (∫ (x : Fin n → ℝ), ↑(rexp (-(x ⬝ᵥ C⁻¹ *ᵥ x))) * Complex.exp (↑((-2 * π) • y ⬝ᵥ x) * Complex.I)) * ↑(cn n / √(det C)) * Complex.exp (↑(-2 * π * s k ⬝ᵥ y) * Complex.I) = ↑(√π ^ n / √C⁻¹.det * rexp (-((-2 * π) • y ⬝ᵥ C⁻¹⁻¹ *ᵥ (-2 * π) • y) / 4)) * ↑(cn n / √(det C)) * Complex.exp (↑(-2 * π * s k ⬝ᵥ y) * Complex.I)
  simp only [← integral_mul_const] at this
  --> this : ∫ (a : Fin n → ℝ), ↑(rexp (-(a ⬝ᵥ C⁻¹ *ᵥ a))) * Complex.exp (↑((-2 * π) • y ⬝ᵥ a) * Complex.I) * ↑(cn n / √(det C)) * … = …
  refine Eq.trans ?_ (this.trans ?_)
  --> ⊢ … = ∫ (a : Fin n → ℝ), ↑(rexp (-(a ⬝ᵥ C⁻¹ *ᵥ a))) * Complex.exp (↑((-2 * π) • y ⬝ᵥ a) * Complex.I) * ↑(cn n / √(det C)) * …
  · rw [← integral_add_right_eq_self _ (s k)]; congr 1; ext x
    --> x : Fin n → ℝ
    --> ⊢ Complex.exp (↑(-2 * π * (x + s k) ⬝ᵥ y) * Complex.I) * ↑(cn n * gm C (x + s k - s k)) = ↑(rexp (-(x ⬝ᵥ C⁻¹ *ᵥ x))) * Complex.exp (↑((-2 * π) • y ⬝ᵥ x) * Complex.I) * ↑(cn n / √(det C)) * …
    simp only [gm, add_sub_cancel_right, add_dotProduct, smul_dotProduct, dotProduct_comm y, smul_eq_mul]; push_cast; simp only [mul_add, add_mul, Complex.exp_add]; /-> ⊢ Complex.exp (-2 * ↑π * ↑(x ⬝ᵥ y) * Complex.I) * Complex.exp (-2 * ↑π * ↑(s k ⬝ᵥ y) * Complex.I) * (↑(cn n) * (Complex.exp (-↑(x ⬝ᵥ C⁻¹ *ᵥ x)) / ↑√(det C))) = Complex.exp (-↑(x ⬝ᵥ C⁻¹ *ᵥ x)) * Complex.exp (-2 * ↑π * ↑(x ⬝ᵥ y) * Complex.I) * (↑(cn n) / ↑√(det C)) * Complex.exp (-2 * ↑π * ↑(s k ⬝ᵥ y) * Complex.I) -/ ring
  --> ⊢ ↑(√π ^ n / √C⁻¹.det * rexp (-((-2 * π) • y ⬝ᵥ C⁻¹⁻¹ *ᵥ (-2 * π) • y) / 4)) * ↑(cn n / √(det C)) * … = ↑(cn n * √π ^ n * rexp (-π ^ 2 * y ⬝ᵥ C *ᵥ y)) * Complex.exp (↑(-2 * π * s k ⬝ᵥ y) * Complex.I)
  · have := c.det_pos
    --> this : 0 < det C
    rw [← Complex.ofReal_mul]; congr 2
    --> ⊢ √π ^ n / √C⁻¹.det * … * (cn n / √(det C)) = cn n * √π ^ n * rexp (-π ^ 2 * y ⬝ᵥ C *ᵥ y)
    simp only [nonsing_inv_nonsing_inv _ (pd_u c), det_nonsing_inv, Ring.inverse_eq_inv', sqrt_inv, mulVec_smul, smul_dotProduct, dotProduct_smul, smul_eq_mul]; field_simp; /-> ⊢ rexp (-(2 ^ 2 * π ^ 2 * y ⬝ᵥ C *ᵥ y / 4)) * cn n = cn n * rexp (-(π ^ 2 * y ⬝ᵥ C *ᵥ y)) -/ ring_nf
lemma pd_t (c : C.PosDef) {t : ℝ} (h : 0 ≤ t) : (C + t • 1).PosDef := c.add_posSemidef (PosSemidef.one.smul h)
lemma Gs_H (c : C.PosDef) (d : D.PosDef) (s s') {t : ℝ} (h : 0 ≤ t) : Hm 0 t (Gs C s) (Gs D s') = Ov (C+D+t • 1) (s-s') := by
  have P := pd_t (c.add d) h
  --> P : PosDef (C + D + t • 1)
  rw [Hm_c, ← Complex.ofReal_re (Ov _ _), Ov, Complex.ofReal_prod, abs_of_nonneg h]; congr 1
  --> ⊢ ∫ (x : XX n), ↑(rexp (-t * kp x)) * inner ℂ ((Ft (Gs C s)) x) ((Ft (Gs D s')) x) = ∏ i, ↑(gm (C + D + t • 1) ((s - s') i))
  refine Eq.trans ?_ ((int_cart fun k x => ((cn n * √π^n)^2 : ℝ) * ((rexp (-(x ⬝ᵥ (π^2 • (C+D+t • 1)) *ᵥ x)) : ℂ) * Complex.exp ((((2*π) • (s-s') k) ⬝ᵥ x : ℝ) * Complex.I))).trans (prod_congr rfl fun k _ => ?_))
  --> ⊢ … = ∫ (x : XX n), ∏ k, ↑((cn n * √π ^ n) ^ 2) * (↑(rexp (-((fun i => (x i).ofLp k) ⬝ᵥ (π ^ 2 • (C + D + t • 1)) *ᵥ fun i => (x i).ofLp k))) * Complex.exp (↑((2 * π) • (s - s') k ⬝ᵥ fun i => (x i).ofLp k) * Complex.I))
  · congr 1; ext x
    --> x : XX n
    --> ⊢ ↑(rexp (-t * kp x)) * inner ℂ ((Ft (Gs C s)) x) ((Ft (Gs D s')) x) = ∏ k, ↑((cn n * √π ^ n) ^ 2) * (↑(rexp (-((fun i => (x i).ofLp k) ⬝ᵥ (π ^ 2 • (C + D + t • 1)) *ᵥ fun i => (x i).ofLp k))) * Complex.exp (↑((2 * π) • (s - s') k ⬝ᵥ fun i => (x i).ofLp k) * Complex.I))
    have : dt x x = ∑ k, (fun i => x i k) ⬝ᵥ (fun i => x i k) := sum_comm
    rw [Gs_F c, Gs_F d, kp, this, mul_sum, mul_sum, exp_sum, Complex.ofReal_prod, RCLike.inner_apply, map_prod, ← prod_mul_distrib, ← prod_mul_distrib]
    refine prod_congr rfl fun k _ => ?_
    --> k : Fin 3;  x✝ : k ∈ univ
    --> ⊢ ↑(rexp (-t * (π ^ 2 * (fun i => (x i).ofLp k) ⬝ᵥ fun i => (x i).ofLp k))) * (↑(cn n * √π ^ n * rexp (-π ^ 2 * (fun i => (x i).ofLp k) ⬝ᵥ D *ᵥ fun i => (x i).ofLp k)) * Complex.exp (↑(-2 * π * s' k ⬝ᵥ fun i => (x i).ofLp k) * Complex.I) * (starRingEnd ℂ) (↑(cn n * √π ^ n * rexp (-π ^ 2 * (fun i => (x i).ofLp k) ⬝ᵥ C *ᵥ fun i => (x i).ofLp k)) * Complex.exp (↑(-2 * π * s k ⬝ᵥ fun i => (x i).ofLp k) * Complex.I))) = …
    simp only [map_mul, ← Complex.exp_conj, Complex.conj_ofReal, Complex.conj_I, smul_mulVec, add_mulVec, one_mulVec, dotProduct_add, dotProduct_smul, smul_dotProduct, Pi.sub_apply, sub_dotProduct, smul_eq_mul]
    --> ⊢ … * (… * (… * Complex.exp (… * -Complex.I))) = ↑((cn n * √π ^ n) ^ 2) * (↑(rexp (-(π ^ 2 * ((((fun i => (x i).ofLp k) ⬝ᵥ C *ᵥ fun i => (x i).ofLp k) + (fun i => (x i).ofLp k) ⬝ᵥ D *ᵥ fun i => (x i).ofLp k) + t * (fun i => (x i).ofLp k) ⬝ᵥ fun i => (x i).ofLp k)))) * Complex.exp (↑(2 * π * ((s k ⬝ᵥ fun i => (x i).ofLp k) - s' k ⬝ᵥ fun i => (x i).ofLp k)) * Complex.I))
    generalize cn n * √π^n = z
    --> z : ℝ  ⊢ … * (↑(z * …) * … * (↑(z * …) * …)) = ↑(z ^ 2) * …
    push_cast
    have (a b c d e f g : ℂ) (h : a+b+c+d+e = f+g) : a.exp * (z*b.exp*c.exp*(z*d.exp*e.exp)) = z^2*(f.exp*g.exp) := by
      rw [← Complex.exp_add, ← h]; simp only [Complex.exp_add]; /-> ⊢ … = ↑z ^ 2 * (Complex.exp a * Complex.exp b * Complex.exp c * Complex.exp d * Complex.exp e) -/ ring
    exact this _ _ _ _ _ _ _ (by ring)
  --> k : Fin 3;  x✝ : k ∈ univ
  --> ⊢ ∫ (y : Fin n → ℝ), ↑((cn n * √π ^ n) ^ 2) * (↑(rexp (-(y ⬝ᵥ (π ^ 2 • (C + D + t • 1)) *ᵥ y))) * Complex.exp (↑((2 * π) • (s - s') k ⬝ᵥ y) * Complex.I)) = ↑(gm (C + D + t • 1) ((s - s') k))
  generalize C+D+t • 1 = M at *
  --> M : Mt n;  P : PosDef M
  --> ⊢ ∫ (y : Fin n → ℝ), ↑((cn n * √π ^ n) ^ 2) * (↑(rexp (-(y ⬝ᵥ (π ^ 2 • M) *ᵥ y))) * …) = ↑(gm M ((s - s') k))
  have := P.det_pos
  --> this : 0 < det M
  have i : (π^2 • M)⁻¹ = (π^2)⁻¹ • M⁻¹ := inv_eq_left_inv (by simp [nonsing_inv_mul _ (pd_u P)])
  rw [integral_const_mul, gau_c (P.smul (by positivity)), ← Complex.ofReal_mul]; congr 1
  --> ⊢ (cn n * √π ^ n) ^ 2 * (√π ^ n / √(π ^ 2 • M).det * rexp (-((2 * π) • (s - s') k ⬝ᵥ (π ^ 2 • M)⁻¹ *ᵥ (2 * π) • (s - s') k) / 4)) = gm M ((s - s') k)
  rw [show (cn n * √π^n)^2 = √π^n by linear_combination √π^n * cn_e n, ← mul_assoc, ← mul_div_assoc, ← mul_pow, mul_self_sqrt pi_pos.le, det_smul, sqrt_mul' _ this.le, pow_right_comm, sqrt_sq (by positivity)]
  --> ⊢ π ^ n / (π ^ Fintype.card (Fin n) * √(det M)) * … = gm M ((s - s') k)
  simp only [i, gm, Fintype.card_fin, smul_mulVec, mulVec_smul, dotProduct_smul, smul_dotProduct, smul_eq_mul]; field_simp; /-> ⊢ rexp (-(2 ^ 2 * (s - s') k ⬝ᵥ M⁻¹ *ᵥ (s - s') k / 4)) = rexp (-((s - s') k ⬝ᵥ M⁻¹ *ᵥ (s - s') k)) -/ ring_nf
def bo (x t : ℝ) := ∫ v in (0:ℝ)..t, rexp (-x*v^2)
lemma bo_d (x t) : HasDerivAt (bo x) (rexp (-x*t^2)) t := (Continuous.integral_hasStrictDerivAt (f := fun v => rexp (-x*v^2)) (by fun_prop) _ _).hasDerivAt
lemma ftc {f f' g g' k : ℝ → ℝ} {a b} (df : ∀ u, HasDerivAt f (f' u) u) (dg : ∀ u, HasDerivAt g (g' u) u) (tf : Tendsto (fun u => f u / u) atTop (𝓝 a)) (tg : Tendsto g atTop (𝓝 b))
    (z : f 0 = 0 ∧ f' 0 = 0 ∧ g 0 = 0) (e : ∀ u > 0, (f' u * u - f u * 1)/u^2 + g' u = k u) (p : ∀ u > 0, 0 ≤ k u) : ∫ u in Set.Ioi 0, k u = a + b := by
  have c : ContinuousAt (fun u => f u / u) 0 := by
    rw [continuousAt_iff_punctured_nhds]; /-> ⊢ Tendsto (fun u => f u / u) (𝓝[≠] 0) (𝓝 (f 0 / 0)) -/ simpa [z, div_eq_inv_mul] using (df 0).tendsto_slope_zero
  simpa [z] using integral_Ioi_of_hasDerivAt_of_nonneg (c.add (dg 0).continuousAt).continuousWithinAt (fun u h => (((df u).fun_div (hasDerivAt_id' u) (ne_of_gt h)).add (dg u)).congr_deriv (e u h)) p (tf.add tg)
lemma ton {ρ g : XX n → ℝ} {k : XX n → ℝ → ℝ} (m : Measurable fun p : XX n × ℝ => k p.1 p.2 * ρ p.1) (k0 : ∀ x u, 0 ≤ k x u) (h : ∀ᵐ x, g x ≠ 0 ∧ ∫ u in Set.Ioi 0, k x u = g x)
    (I : Integrable fun x => g x * ρ x) : ∫ x, g x * ρ x = ∫ u in Set.Ioi 0, ∫ x, k x u * ρ x := by
  rw [← integral_integral_swap]
  --> ⊢ ∫ (x : XX n), g x * ρ x = ∫ (x : XX n), ∫ (y : ℝ) in Set.Ioi 0, k x y * ρ x
  · exact integral_congr_ae (h.mono fun x h => by simp only [integral_mul_const, h.2])
  --> ⊢ Integrable (Function.uncurry fun x u => k x u * ρ x) (volume.prod (volume.restrict (Set.Ioi 0)))
  refine (integrable_prod_iff m.aestronglyMeasurable).2 ⟨h.mono fun x h => (Integrable.of_integral_ne_zero (h.2 ▸ h.1)).mul_const (ρ x), I.norm.congr (h.mono fun x h => ?_)⟩
  --> x : XX n;  h : g x ≠ 0 ∧ ∫ (u : ℝ) in Set.Ioi 0, k x u = g x
  --> ⊢ (fun a => ‖g a * ρ a‖) x = (fun x => ∫ (y : ℝ) in Set.Ioi 0, ‖k (x, y).1 (x, y).2 * ρ (x, y).1‖ ∂volume) x
  simp only [norm_mul, integral_mul_const, norm_of_nonneg (k0 _ _), ← h.2, norm_of_nonneg (integral_nonneg (k0 x))]
lemma lap {ρ r : XX n → ℝ} {S X : ℝ} (X0 : 0 ≤ X) (cρ : Continuous ρ) (cr : Continuous r) (r0 : ∀ᵐ x, 0 < r x) (I0 : Integrable ρ) (I1 : Integrable fun x => (r x)⁻¹ * ρ x) (I2 : Integrable fun x => r x * ρ x)
    (L : ∀ u : ℝ, ∫ x, rexp (-r x^2*u^2) * ρ x = S * (rexp (-X*(u/√(1+u^2))^2) / √(1+u^2)^3)) :
    √π/2 * ∫ x, (r x)⁻¹ * ρ x = S * bo X 1 ∧ √π * ∫ x, r x * ρ x = S * (rexp (-X) + (2*X+1) * bo X 1) := by
  have gi (r : ℝ) (h : 0 < r) : ∫ u in Set.Ioi 0, rexp (-r^2*u^2) = √π/2 * r⁻¹ := by rw [integral_gaussian_Ioi, sqrt_div pi_pos.le, sqrt_sq h.le]; /-> ⊢ √π / r / 2 = √π / 2 * r⁻¹ -/ ring
  have q (u : ℝ) : √(1+u^2)^2 = 1+u^2 := sq_sqrt (by positivity)
  have ds (u : ℝ) : HasDerivAt (fun u => √(1+u^2)) (u/√(1+u^2)) u := (((hasDerivAt_pow 2 u).const_add 1).sqrt (by positivity)).congr_deriv (by simp; /-> u : ℝ  ⊢ 2 * u / (2 * √(1 + u ^ 2)) = u / √(1 + u ^ 2) -/ ring)
  have d (u : ℝ) : HasDerivAt (fun u => u/√(1+u^2)) (1/√(1+u^2)^3) u := ((hasDerivAt_id' u).fun_div (ds u) (by positivity)).congr_deriv (by field_simp; /-> u : ℝ  ⊢ √(1 + u ^ 2) ^ 2 - u ^ 2 = 1 -/ linarith [q u])
  have t : Tendsto (fun u : ℝ => u/√(1+u^2)) atTop (𝓝 1) := by
    have := ((tendsto_inv_atTop_zero (𝕜 := ℝ)).pow 2 |>.add_const 1).sqrt.inv₀ (by simp)
    --> this : Tendsto (fun x => (√(x⁻¹ ^ 2 + 1))⁻¹) atTop (𝓝 (√(0 ^ 2 + 1))⁻¹)
    refine Tendsto.congr' ?_ (by simpa using this)
    --> ⊢ (fun x => (√((x ^ 2)⁻¹ + 1))⁻¹) =ᶠ[atTop] fun u => u / √(1 + u ^ 2)
    filter_upwards [Ioi_mem_atTop 0] with u (h : 0 < u)
    --> u : ℝ;  h : 0 < u  ⊢ (√((u ^ 2)⁻¹ + 1))⁻¹ = u / √(1 + u ^ 2)
    rw [show (u^2)⁻¹+1 = (1+u^2)/u^2 by field_simp, sqrt_div (by positivity), sqrt_sq h.le, inv_div]
  have db u := (bo_d X _).comp u (d u)
  --> db : ∀ (u : ℝ), HasDerivAt (bo X ∘ fun u => u / √(1 + u ^ 2)) (rexp (-X * (u / √(1 + u ^ 2)) ^ 2) * (1 / √(1 + u ^ 2) ^ 3)) u
  have tb := (bo_d X 1).continuousAt.tendsto.comp t
  --> tb : Tendsto (bo X ∘ fun u => u / √(1 + u ^ 2)) atTop (𝓝 (bo X 1))
  have l1 (a u : ℝ) (h : 0 ≤ a) : rexp (-a*u^2) ≤ 1 := exp_le_one_iff.2 (by nlinarith [sq_nonneg u])
  have k0 (r u : ℝ) : 0 ≤ (1-rexp (-r^2*u^2))/u^2 := div_nonneg (sub_nonneg.2 (l1 _ _ (sq_nonneg _))) (sq_nonneg _)
  simp only [← integral_const_mul, ← mul_assoc]
  --> ⊢ ∫ (a : XX n), √π / 2 * (r a)⁻¹ * ρ a = S * bo X 1 ∧ ∫ (a : XX n), √π * r a * ρ a = …
  constructor
  --> ⊢ ∫ (a : XX n), √π / 2 * (r a)⁻¹ * ρ a = S * bo X 1
  · rw [ton (k := fun x u => rexp (-r x^2*u^2)) (by fun_prop) (fun _ _ => exp_nonneg _) (r0.mono fun x h => ⟨by positivity, gi _ h⟩) (by simpa only [mul_assoc] using I1.const_mul _)]
    --> ⊢ ∫ (u : ℝ) in Set.Ioi 0, ∫ (x : XX n), rexp (-r x ^ 2 * u ^ 2) * ρ x = S * bo X 1
    simp only [L, integral_const_mul]
    --> ⊢ S * ∫ (a : ℝ) in Set.Ioi 0, rexp (-X * (a / √(1 + a ^ 2)) ^ 2) / √(1 + a ^ 2) ^ 3 = S * bo X 1
    rw [ftc (a := 0) (fun u => hasDerivAt_const u 0) db (by simp) tb (by simp [bo]) (fun u _ => by ring) (fun u _ => by positivity), zero_add]
  --> ⊢ ∫ (a : XX n), √π * r a * ρ a = S * (rexp (-X) + (2 * X + 1) * bo X 1)
  rw [ton (k := fun x u => (1-rexp (-r x^2*u^2))/u^2) (by fun_prop) (fun _ _ => k0 _ _) (r0.mono fun x h => ⟨by positivity, ?_⟩) (by simpa only [mul_assoc] using I2.const_mul _)]
  --> ⊢ ∫ (u : ℝ) in Set.Ioi 0, ∫ (x : XX n), (1 - rexp (-r x ^ 2 * u ^ 2)) / u ^ 2 * ρ x = …
  · have (u : ℝ) : ∫ x, (1-rexp (-r x^2*u^2))/u^2 * ρ x = S * ((1 - rexp (-X*(u/√(1+u^2))^2) / √(1+u^2)^3)/u^2) := by
      have z : ∫ x, ρ x = S := by simpa using L 0
      simp only [div_mul_eq_mul_div, integral_div, sub_mul, one_mul]
      --> ⊢ (∫ (a : XX n), ρ a - rexp (-r a ^ 2 * u ^ 2) * ρ a) / u ^ 2 = …
      rw [integral_sub I0 (I0.bdd_mul (c := 1) (by fun_prop) (.of_forall fun x => by simpa using l1 _ u (sq_nonneg (r x)))), L, z]; /-> ⊢ (S - S * (rexp (-X * (u / √(1 + u ^ 2)) ^ 2) / √(1 + u ^ 2) ^ 3)) / u ^ 2 = … -/ ring
    simp only [this, integral_const_mul]; congr 1
    --> ⊢ ∫ (a : ℝ) in Set.Ioi 0, (1 - rexp (-X * (a / √(1 + a ^ 2)) ^ 2) / √(1 + a ^ 2) ^ 3) / a ^ 2 = rexp (-X) + (2 * X + 1) * bo X 1
    refine ftc (fun u => ((((d u).fun_pow 2).const_mul (-X)).exp.fun_mul (ds u)).sub_const 1) (fun u => (db u).const_mul (2*X+1)) ?_ (tb.const_mul _) (by simp [bo]) (fun u h => ?_) fun u _ => ?_
    --> ⊢ Tendsto (fun u => (rexp (-X * (u / √(1 + u ^ 2)) ^ 2) * √(1 + u ^ 2) - 1) / u) atTop (𝓝 (rexp (-X)))
    · have := (((t.pow 2).const_mul (-X)).rexp.div t one_ne_zero).sub tendsto_inv_atTop_zero
      --> this : Tendsto (fun x => ((fun x => rexp (-X * (x / √(1 + x ^ 2)) ^ 2)) / fun u => u / √(1 + u ^ 2)) x - x⁻¹) atTop (𝓝 (rexp (-X * 1 ^ 2) / 1 - 0))
      simpa [sub_div, div_div_eq_mul_div] using this
    --> u : ℝ;  h : u > 0
    --> ⊢ ((rexp (-X * (u / √(1 + u ^ 2)) ^ 2) * (-X * (↑2 * (u / √(1 + u ^ 2)) ^ (2 - 1) * (1 / √(1 + u ^ 2) ^ 3))) * √(1 + u ^ 2) + rexp (-X * (u / √(1 + u ^ 2)) ^ 2) * (u / √(1 + u ^ 2))) * u - (rexp (-X * (u / √(1 + u ^ 2)) ^ 2) * √(1 + u ^ 2) - 1) * 1) / u ^ 2 + (2 * X + 1) * (rexp (-X * (u / √(1 + u ^ 2)) ^ 2) * (1 / √(1 + u ^ 2) ^ 3)) = (1 - rexp (-X * (u / √(1 + u ^ 2)) ^ 2) / √(1 + u ^ 2) ^ 3) / u ^ 2
    · generalize rexp _ = e
      --> e : ℝ
      --> ⊢ ((e * … * √(1 + u ^ 2) + e * (u / √(1 + u ^ 2))) * u - (e * √(1 + u ^ 2) - 1) * 1) / u ^ 2 + (2 * X + 1) * (e * (1 / √(1 + u ^ 2) ^ 3)) = (1 - e / √(1 + u ^ 2) ^ 3) / u ^ 2
      have := q u
      --> this : √(1 + u ^ 2) ^ 2 = 1 + u ^ 2
      norm_num; field_simp; /-> ⊢ e * u ^ 2 * (-(X * 2) + √(1 + u ^ 2) ^ 2) - √(1 + u ^ 2) ^ 3 * (e * √(1 + u ^ 2) - 1) + e * u ^ 2 * (X * 2 + 1) = √(1 + u ^ 2) ^ 3 - e -/ grind
    --> u : ℝ;  x✝ : u > 0  ⊢ 0 ≤ (1 - rexp (-X * (u / √(1 + u ^ 2)) ^ 2) / √(1 + u ^ 2) ^ 3) / u ^ 2
    · exact div_nonneg (sub_nonneg.2 (div_le_one_of_le₀ ((l1 _ _ X0).trans (one_le_pow₀ (by simp; positivity))) (by positivity))) (sq_nonneg _)
  --> x : XX n;  h : 0 < r x  ⊢ ∫ (u : ℝ) in Set.Ioi 0, (1 - rexp (-r x ^ 2 * u ^ 2)) / u ^ 2 = √π * r x
  generalize r x = r at h
  --> cr : Continuous r✝;  r0 : ∀ᵐ (x : XX n), 0 < r✝ x;  I1 : Integrable (fun x => (r✝ x)⁻¹ * ρ x) volume
  --> I2 : Integrable (fun x => r✝ x * ρ x) volume
  --> L : ∀ (u : ℝ), ∫ (x : XX n), rexp (-r✝ x ^ 2 * u ^ 2) * ρ x = …;  r : ℝ;  h : 0 < r
  --> ⊢ ∫ (u : ℝ) in Set.Ioi 0, (1 - rexp (-r ^ 2 * u ^ 2)) / u ^ 2 = √π * r
  have a : Tendsto (bo (r^2)) atTop _ := intervalIntegral_tendsto_integral_Ioi 0 (integrable_exp_neg_mul_sq (pow_pos h 2)).integrableOn tendsto_id
  --> a : Tendsto (bo (r ^ 2)) atTop (𝓝 (∫ (x : ℝ) in Set.Ioi 0, rexp (-r ^ 2 * x ^ 2) ∂volume))
  rw [ftc (fun u => ((hasDerivAt_pow 2 u).const_mul (-r^2)).exp.sub_const 1) (fun u => (bo_d (r^2) u).const_mul (2*r^2))
    (((tendsto_exp_atBot.comp ((tendsto_pow_atTop two_ne_zero).const_mul_atTop_of_neg (neg_neg_of_pos (pow_pos h 2)))).sub_const 1).div_atTop tendsto_id) (a.const_mul _) (by simp [bo]) (fun u h => by norm_num; field_simp; ring) (fun u _ => k0 _ _), gi r h]
  --> ⊢ 0 + 2 * r ^ 2 * (√π / 2 * r⁻¹) = √π * r
  field_simp; /-> ⊢ 0 + r * √π = r * √π -/ ring
def PV (m : ℕ) (σ X : ℝ) := if m = 0 then 2 * bo X 1 / √(π*σ) else (rexp (-X) + (2*X+1) * bo X 1) * √(σ/π)
def Pf (m : ℕ) (w : Fin n → ℝ) (R : Space) : BF n := if m = 0 then Vf w R else Rf w R
lemma Gs_P (c : C.PosDef) (d : D.PosDef) (s t) {w} (h : ∃ i, w i = 1) (R m) : Pf m w R (Gs C s) (Gs D t) =
    Ov (C+D) (s-t) * PV m (sg C D w) ((∑ k, (mn C D w (s k) (t k) - R k)^2) / sg C D w) := by
  have s0 : 0 < sg C D w := sg_e c d w ▸ (c.inv.add d.inv).inv.dotProduct_mulVec_pos (x := w) (by rintro rfl; /-> h : ∃ i, 0 i = 1  ⊢ False -/ simp at h)
  obtain ⟨a, b⟩ := lap (ρ := fun x => Gs C s x * Gs D t x) (r := fun x => (√(sg C D w))⁻¹ * rr w R x) (S := Ov (C+D) (s-t)) (X := (∑ k, (mn C D w (s k) (t k) - R k)^2) / sg C D w)
    (by positivity) (by fun_prop) (by fun_prop) ((rr_ae h R).mono fun x h => by positivity) (ip_i _ _)
    (by simpa only [mul_inv, mul_assoc] using ((adm_v h R).i _ _).const_mul _) (by simpa only [mul_assoc] using ((adm_r w R).i _ _).const_mul _) (fun u => by
      --> u : ℝ
      --> ⊢ ∫ (x : XX n), rexp (-((√(sg C D w))⁻¹ * rr w R x) ^ 2 * u ^ 2) * ((Gs C s) x * (Gs D t) x) = Ov (C + D) (s - t) * (rexp (-… * (u / √(1 + u ^ 2)) ^ 2) / √(1 + u ^ 2) ^ 3)
      refine Eq.trans ?_ ((int_cart fun k x => cn n^2 * (gm C (x-s k) * gm D (x-t k) * rexp (-(u^2/sg C D w)*(w ⬝ᵥ x - R k)^2))).trans ?_)
      --> ⊢ … = ∫ (x : XX n), ∏ k, cn n ^ 2 * (gm C ((fun i => (x i).ofLp k) - s k) * gm D ((fun i => (x i).ofLp k) - t k) * rexp (-(u ^ 2 / sg C D w) * ((w ⬝ᵥ fun i => (x i).ofLp k) - R.ofLp k) ^ 2))
      · congr 1; ext x
        --> x : XX n
        --> ⊢ rexp (-((√(sg C D w))⁻¹ * rr w R x) ^ 2 * u ^ 2) * ((Gs C s) x * (Gs D t) x) = ∏ k, cn n ^ 2 * (gm C ((fun i => (x i).ofLp k) - s k) * gm D ((fun i => (x i).ofLp k) - t k) * rexp (-(u ^ 2 / sg C D w) * ((w ⬝ᵥ fun i => (x i).ofLp k) - R.ofLp k) ^ 2))
        have : rr w R x^2 = ∑ k, (w ⬝ᵥ (fun i => x i k) - R k)^2 := by simp [rr, EuclideanSpace.norm_sq_eq, dotProduct]
        rw [mul_pow, inv_pow, sq_sqrt s0.le, show ∀ a : ℝ, -((sg C D w)⁻¹*a)*u^2 = -(u^2/sg C D w)*a by intro; ring, this, mul_sum, exp_sum]
        --> ⊢ (∏ x_1, rexp (-(u ^ 2 / sg C D w) * ((w ⬝ᵥ fun i => (x i).ofLp x_1) - R.ofLp x_1) ^ 2)) * ((Gs C s) x * (Gs D t) x) = …
        simp only [Gs_e c, Gs_e d, Fin.prod_univ_three]; ring
      --> ⊢ ∏ k, ∫ (y : Fin n → ℝ), cn n ^ 2 * (gm C (y - s k) * gm D (y - t k) * rexp (-(u ^ 2 / sg C D w) * (w ⬝ᵥ y - R.ofLp k) ^ 2)) = …
      simp only [integral_const_mul, gm_w c d _ _ _ _ (div_nonneg (sq_nonneg u) s0.le)]
      --> ⊢ ∏ x, cn n ^ 2 * (√π ^ n * gm (C + D) (s x - t x) * (rexp (-(u ^ 2 / sg C D w) * (mn C D w (s x) (t x) - R.ofLp x) ^ 2 / (1 + u ^ 2 / sg C D w * sg C D w)) / √(1 + u ^ 2 / sg C D w * sg C D w))) = Ov (C + D) (s - t) * (rexp (-((∑ x, (mn C D w (s x) (t x) - R.ofLp x) ^ 2) / sg C D w) * (u / √(1 + u ^ 2)) ^ 2) / √(1 + u ^ 2) ^ 3)
      simp only [← mul_assoc, cn_e, one_mul, div_mul_cancel₀ _ s0.ne']
      --> ⊢ ∏ x, gm (C + D) (s x - t x) * (rexp (… / (1 + u ^ 2)) / √(1 + u ^ 2)) = …
      rw [prod_mul_distrib, prod_div_distrib, ← exp_sum, ← sum_div, ← mul_sum, div_pow, sq_sqrt (by positivity), Fin.prod_const]
      --> ⊢ (∏ x, gm (C + D) (s x - t x)) * (rexp ((-(u ^ 2 / sg C D w) * ∑ i, (mn C D w (s i) (t i) - R.ofLp i) ^ 2) / (1 + u ^ 2)) / √(1 + u ^ 2) ^ 3) = Ov (C + D) (s - t) * (rexp (… * (u ^ 2 / (1 + u ^ 2))) / √(1 + u ^ 2) ^ 3)
      congr 3; /-> ⊢ … / (1 + u ^ 2) = … * (u ^ 2 / (1 + u ^ 2)) -/ ring)
  --> a : √π / 2 * ∫ (x : XX n), ((√(sg C D w))⁻¹ * rr w R x)⁻¹ * ((Gs C s) x * (Gs D t) x) = Ov (C + D) (s - t) * bo ((∑ k, (mn C D w (s k) (t k) - R.ofLp k) ^ 2) / sg C D w) 1
  --> b : √π * ∫ (x : XX n), (√(sg C D w))⁻¹ * rr w R x * ((Gs C s) x * (Gs D t) x) = Ov (C + D) (s - t) * (rexp (-((∑ k, (mn C D w (s k) (t k) - R.ofLp k) ^ 2) / sg C D w)) + (2 * ((∑ k, (mn C D w (s k) (t k) - R.ofLp k) ^ 2) / sg C D w) + 1) * bo ((∑ k, (mn C D w (s k) (t k) - R.ofLp k) ^ 2) / sg C D w) 1)
  simp only [mul_inv, inv_inv, mul_assoc, integral_const_mul, ← (adm_v h R).e, ← (adm_r w R).e] at a b
  --> a : √π / 2 * (√(sg C D w) * ((wf fun x => (rr w R x)⁻¹) (Gs C s)) (Gs D t)) = Ov (C + D) (s - t) * bo ((∑ x, (mn C D w (s x) (t x) - R.ofLp x) ^ 2) / sg C D w) 1
  --> b : √π * ((√(sg C D w))⁻¹ * ((wf (rr w R)) (Gs C s)) (Gs D t)) = Ov (C + D) (s - t) * (rexp (-((∑ x, (mn C D w (s x) (t x) - R.ofLp x) ^ 2) / sg C D w)) + (2 * ((∑ x, (mn C D w (s x) (t x) - R.ofLp x) ^ 2) / sg C D w) + 1) * bo ((∑ x, (mn C D w (s x) (t x) - R.ofLp x) ^ 2) / sg C D w) 1)
  unfold Pf PV Vf Rf
  --> ⊢ ((if m = 0 then wf fun x => (rr w R x)⁻¹ else wf (rr w R)) (Gs C s)) (Gs D t) = Ov (C + D) (s - t) * if m = 0 then 2 * bo … 1 / √(π * sg C D w) else (rexp (-((∑ k, (mn C D w (s k) (t k) - R.ofLp k) ^ 2) / sg C D w)) + (2 * ((∑ k, (mn C D w (s k) (t k) - R.ofLp k) ^ 2) / sg C D w) + 1) * bo ((∑ k, (mn C D w (s k) (t k) - R.ofLp k) ^ 2) / sg C D w) 1) * √(sg C D w / π)
  generalize _ / sg C D w = X at *
  --> X : ℝ
  --> a : √π / 2 * (√(sg C D w) * ((wf fun x => (rr w R x)⁻¹) (Gs C s)) (Gs D t)) = Ov (C + D) (s - t) * bo X 1
  --> b : … = Ov (C + D) (s - t) * (rexp (-X) + (2 * X + 1) * bo X 1)
  --> ⊢ … = Ov (C + D) (s - t) * if m = 0 then 2 * bo X 1 / √(π * sg C D w) else (rexp (-X) + (2 * X + 1) * bo X 1) * √(sg C D w / π)
  split_ifs
  --> h✝ : m = 0
  --> ⊢ ((wf fun x => (rr w R x)⁻¹) (Gs C s)) (Gs D t) = Ov (C + D) (s - t) * (2 * bo X 1 / √(π * sg C D w))
  · generalize wf (fun x => (rr w R x)⁻¹) = W at *
    --> W : BF n;  a : √π / 2 * (√(sg C D w) * (W (Gs C s)) (Gs D t)) = Ov (C + D) (s - t) * bo X 1
    --> ⊢ (W (Gs C s)) (Gs D t) = Ov (C + D) (s - t) * (2 * bo X 1 / √(π * sg C D w))
    rw [sqrt_mul pi_pos.le]; field_simp; /-> ⊢ (W (Gs C s)) (Gs D t) * √π * √(sg C D w) = Ov (C + D) (s - t) * 2 * bo X 1 -/ linarith
  --> h✝ : ¬m = 0
  --> ⊢ ((wf (rr w R)) (Gs C s)) (Gs D t) = Ov (C + D) (s - t) * ((rexp (-X) + (2 * X + 1) * bo X 1) * √(sg C D w / π))
  · rw [sqrt_div s0.le]; field_simp at b ⊢; /-> b : √π * ((wf (rr w R)) (Gs C s)) (Gs D t) = √(sg C D w) * Ov (C + D) (s - t) * (rexp (-X) + (X * 2 + 1) * bo X 1)  ⊢ √π * ((wf (rr w R)) (Gs C s)) (Gs D t) = √(sg C D w) * Ov (C + D) (s - t) * (rexp (-X) + (X * 2 + 1) * bo X 1) -/ linarith
end
section
variable {n : ℕ}
def con (f : Space → ℝ) (u : XX (n+1) → ℝ) (y : XX n) := ∫ z, f z * u (Fin.cons z y)
lemma ins0 (p : Space × XX n) : ins 0 p = Fin.cons p.1 p.2 := by simp [ins_e]
lemma HI.sl {u : XX (n+1) → ℝ} {a} (h : HI u a) : HI (fun y : XX n => ∫ z, u (Fin.cons z y)) a := by
  have I := (ins_i 0).2 h.1
  rw [← h.2, ← (ins_mp 0).integral_comp', integral_prod_symm _ I]
  simp only [ins0] at I ⊢; exact hi I.integral_prod_right
lemma HI.pr {f : Space → ℝ} {g : XX n → ℝ} {a b} (h : HI f a) (k : HI g b) (i : Fin (n+1)) : HI (fun x : XX (n+1) => f (x i) * g fun j => x (i.succAbove j)) (a*b) := by
  rw [HI, ← ins_i i, ← (ins_mp i).integral_comp']
  --> ⊢ Integrable (fun p => f ((ins i) p i) * g fun j => (ins i) p (i.succAbove j)) (volume.prod volume) ∧ ∫ (x : Space × XX n), f ((ins i) x i) * g fun j => (ins i) x (i.succAbove j) ∂volume.prod volume = a * b
  simp only [ins_e, Fin.insertNth_apply_same, Fin.insertNth_apply_succAbove]
  --> ⊢ Integrable (fun p => f p.1 * g fun j => p.2 j) (volume.prod volume) ∧ ∫ (p : Space × XX n), f p.1 * g fun j => p.2 j ∂volume.prod volume = a * b
  exact ⟨h.1.mul_prod k.1, by rw [integral_prod_mul f g, h.2, k.2]⟩
def tn (f : Space → ℝ) (g : XX n → ℝ) (x : XX (n+1)) := f (x 0) * g fun j => x j.succ
lemma tn_l {f} {g : XX n → ℝ} (a : MemLp f 2) (b : MemLp g 2) : MemLp (tn f g) 2 :=
  (memLp_two_iff_integrable_sq (f := tn f g) ((a.1.comp_fst.mul b.1.comp_snd).comp_measurePreserving ((ins_mp 0).symm _))).2 (((hi a.integrable_sq).pr (hi b.integrable_sq) 0).cg fun x => by simp [tn, mul_pow]).1
lemma sl_l {u : XX (n+1) → ℝ} (h : MemLp u 2) : ∀ᵐ y : XX n, MemLp (fun z => u (Fin.cons z y)) 2 := by
  have := h.comp_measurePreserving (ins_mp 0)
  --> this : MemLp (u ∘ ⇑(ins 0)) 2 (volume.prod volume)
  simp only [Function.comp_def, ins0] at this
  --> this : MemLp (fun x => u (Fin.cons x.1 x.2)) 2 (volume.prod volume)
  filter_upwards [this.integrable_sq.prod_left_ae, this.1.prodMk_right] with y a b
  --> y : XX n;  a : Integrable (fun x => u (Fin.cons x y) ^ 2) volume
  --> b : AEStronglyMeasurable (fun x => u (Fin.cons x y)) volume
  exact (memLp_two_iff_integrable_sq b).2 a
lemma con_l {f} {u : XX (n+1) → ℝ} (a : MemLp f 2) (h : MemLp u 2) : MemLp (con f u) 2 := by
  have := h.comp_measurePreserving (ins_mp 0)
  --> this : MemLp (u ∘ ⇑(ins 0)) 2 (volume.prod volume)
  simp only [Function.comp_def, ins0] at this
  --> this : MemLp (fun x => u (Fin.cons x.1 x.2)) 2 (volume.prod volume)
  have m : AEStronglyMeasurable (con f u) := (a.1.comp_fst.mul this.1).prod_swap.integral_prod_right'
  refine (memLp_two_iff_integrable_sq m).2 (((hi h.integrable_sq).sl.mul (∫ z, f z * f z)).1.mono' (m.pow 2) ((sl_l h).mono fun y b => ?_))
  --> y : XX n;  b : MemLp (fun z => u (Fin.cons z y)) 2 volume
  --> ⊢ ‖con f u y ^ 2‖ ≤ (∫ (z : Space), f z * f z) * ∫ (z : Space), u (Fin.cons z y) ^ 2
  rw [norm_of_nonneg (sq_nonneg _)]
  --> ⊢ con f u y ^ 2 ≤ (∫ (z : Space), f z * f z) * ∫ (z : Space), u (Fin.cons z y) ^ 2
  simp only [sq, con, (in_h a a).2, (in_h a b).2, (in_h b b).2]; /-> ⊢ inner ℝ (MemLp.toLp f a) (MemLp.toLp (fun z => u (Fin.cons z y)) b) * inner ℝ (MemLp.toLp f a) (MemLp.toLp (fun z => u (Fin.cons z y)) b) ≤ inner ℝ (MemLp.toLp f a) (MemLp.toLp f a) * inner ℝ (MemLp.toLp (fun z => u (Fin.cons z y)) b) (MemLp.toLp (fun z => u (Fin.cons z y)) b) -/ exact real_inner_mul_inner_self_le _ _
lemma con_a {f g} {u : XX (n+1) → ℝ} (a : MemLp f 2) (b : MemLp g 2) (h : MemLp u 2) : ∫ x, tn f g x * u x = ∫ y, g y * con f u y := by
  refine (hi (f := fun x => tn f g x * u x) ((tn_l a b).integrable_mul h)).sl.2.symm.trans ?_
  --> ⊢ ∫ (x : XX n), (fun y => ∫ (z : Space), tn f g (Fin.cons z y) * u (Fin.cons z y)) x = ∫ (y : XX n), g y * con f u y
  refine congrArg _ (funext fun y => ?_); rw [con, ← integral_const_mul]; refine congrArg _ (funext fun z => ?_); simp [tn]; /-> y : XX n;  z : Space  ⊢ (f z * g fun j => y j) * u (Fin.cons z y) = g y * (f z * u (Fin.cons z y)) -/ ring
structure ONB {ι : Type} (e : ι → Space → ℝ) : Prop where
  c : Countable ι
  l : ∀ a, MemLp (e a) 2
  p : ∀ f, MemLp f 2 → HasSum (fun a => (∫ z, e a z * f z)^2) (∫ z, f z^2)
variable {ι : Type} {e : ι → Space → ℝ}
lemma ONB.s (o : ONB e) {u : XX (n+1) → ℝ} (h : MemLp u 2) : HasSum (fun a => ∫ y, con (e a) u y^2) (∫ x, u x^2) := by
  have := o.c
  --> this : Countable ι
  have S := (sl_l h).mono fun y b => o.p _ b
  --> S : ∀ᵐ (x : XX n), HasSum (fun a => (∫ (z : Space), e a z * u (Fin.cons z x)) ^ 2) (∫ (z : Space), u (Fin.cons z x) ^ 2)
  have I := (hi h.integrable_sq).sl
  --> I : HI (fun y => ∫ (z : Space), u (Fin.cons z y) ^ 2) (∫ (x : XX (n + 1)), u x ^ 2)
  rw [← I.2]
  --> ⊢ HasSum … (∫ (x : XX n), (fun y => ∫ (z : Space), u (Fin.cons z y) ^ 2) x)
  exact hasSum_integral_of_dominated_convergence (fun a y => con (e a) u y^2) (fun a => (con_l (o.l a) h).1.pow 2) (by simp) (S.mono fun _ h => h.summable) (I.1.congr (S.mono fun _ h => h.tsum_eq.symm)) S
lemma hs_pr {α β} {f : α × β → ℝ} {g : α → ℝ} {s} (p : ∀ x, 0 ≤ f x) (h : ∀ a, HasSum (fun b => f (a,b)) (g a)) (k : HasSum g s) : HasSum f s := by
  have S : Summable f := (summable_prod_of_nonneg p).2 ⟨fun a => (h a).summable, by simpa only [(h _).tsum_eq] using k.summable⟩
  exact (S.hasSum.prod_fiberwise h).unique k ▸ S.hasSum
open Classical in
lemma hs_at {α β} {f : α × β → ℝ} (a : α) {s} (h : HasSum (fun b => f (a,b)) s) : HasSum (fun x : α × β => if x.1 = a then f x else 0) s := by
  rw [← (Prod.mk_right_injective a).hasSum_iff (by rintro ⟨x,y⟩ h; simp at h; /-> x : α;  y : β;  h : ¬a = x  ⊢ (if (x, y).1 = a then f (x, y) else 0) = 0 -/ simp [Ne.symm h])]
  --> ⊢ HasSum ((fun x => if x.1 = a then f x else 0) ∘ Prod.mk a) s
  simpa [Function.comp_def]
def c3 (f g h : Space → ℝ) (u : Sch 3) := ∫ x : XX 3, f (x 0) * (g (x 1) * h (x 2)) * u x
lemma up1 {h : Space → ℝ} (c : MemLp h 2) : MemLp (fun x : XX 1 => h (x 0)) 2 := c.comp_measurePreserving (volume_preserving_funUnique (Fin 1) Space)
lemma dn1 {h : XX 1 → ℝ} (c : MemLp h 2) : MemLp (fun x : Space => h fun _ => x) 2 := c.comp_measurePreserving ((volume_preserving_funUnique (Fin 1) Space).symm _)
lemma cc_l {f g} (a : MemLp f 2) (b : MemLp g 2) (u : Sch 3) : MemLp (con (n := 1) g (con (n := 2) f u)) 2 := con_l b (con_l a (u.memLp 2))
lemma c3_e {f g h} (a : MemLp f 2) (b : MemLp g 2) (c : MemLp h 2) (u : Sch 3) : c3 f g h u = ∫ z, h z * con (n := 1) g (con (n := 2) f u) fun _ => z :=
  (con_a a (tn_l b (up1 c)) (u.memLp 2)).trans ((con_a b (up1 c) (con_l a (u.memLp 2))).trans (int1 _).symm)
def RA : Space := !₂[0, 0, -0.046]
def RB : Space := !₂[0, 0, 0.554]
def wE : Fin 3 → Fin 3 → ℝ := ![![0,1,-1],![1,0,-1],![1,-1,0]]
lemma wE_ok (a) : ∃ i, wE a i = 1 := by fin_cases a; /-> ⊢ ∃ i, wE ((fun i => i) ⟨0, ⋯⟩) i = 1 -/ exacts [⟨1,rfl⟩,⟨0,rfl⟩,⟨0,rfl⟩]
def wN (a : Fin n) : Fin n → ℝ := fun i => if i = a then 1 else 0
lemma wN_ok (a : Fin n) : ∃ i, wN a i = 1 := ⟨a, if_pos rfl⟩
lemma rr_N (a : Fin n) (R x) : rr (wN a) R x = ‖x a - R‖ := by simp [rr, wN]
lemma rr_E (a x) : rr (wE a) 0 x = ‖x (a+1) - x (a+2)‖ := by
  fin_cases a <;> simp [rr, wE, Fin.sum_univ_three, ← sub_eq_add_neg, norm_sub_rev]
lemma rr_Ep (σ : Equiv.Perm (Fin 3)) (a) (x : XX 3) : rr (wE a) 0 (x ∘ σ) = rr (wE (σ a)) 0 x := by
  have : σ (a+1) = σ a+1 ∧ σ (a+2) = σ a+2 ∨ σ (a+1) = σ a+2 ∧ σ (a+2) = σ a+1 := by revert σ a; /-> ⊢ ∀ (σ : Equiv.Perm (Fin 3)) (a : Fin 3), … -/ decide
  rcases this with h | h <;> simp [rr_E, h, norm_sub_rev]
lemma V_N (σ : Equiv.Perm (Fin n)) (a R u v) : Vf (wN a) R (act σ u) (act σ v) = Vf (wN (σ a)) R u v := wf_act (adm_v (wN_ok _) _) (adm_v (wN_ok _) _) σ (by simp [rr_N]) u v
lemma V_E (σ : Equiv.Perm (Fin 3)) (a u v) : Vf (wE a) 0 (act σ u) (act σ v) = Vf (wE (σ a)) 0 u v := wf_act (adm_v (wE_ok _) _) (adm_v (wE_ok _) _) σ (by simp [rr_Ep]) u v
def h1 (μ a b : ℝ) (i : Fin n) (u : Sch n) := μ * Kin1 i u - a * Vf (wN i) RA u u - b * Vf (wN i) RB u u
lemma slice (y : XX 2) : ∃ S : Sch 3 → Sch 1, (∀ u x, S u x = u (Fin.cons (x 0) y)) ∧ ∀ u k, ∂_{(ev 0 k : XX 1)} (S u) = S (∂_{(ev 0 k : XX 3)} u) := by
  let L : XX 1 →L[ℝ] XX 3 := (ContinuousLinearMap.single ℝ (fun _ => Space) 0).comp (ContinuousLinearMap.proj 0)
  have q x : L x + Fin.cons 0 y = Fin.cons (x 0) y := by funext i; /-> i : Fin (2 + 1)  ⊢ (L x + Fin.cons 0 y) i = Fin.cons (x 0) y i -/ induction i using Fin.cases <;> simp [L]
  refine ⟨compCLMOfAntilipschitz ℝ (K := 1) (g := fun x => L x + Fin.cons 0 y) (L.hasTemperateGrowth.add (.const _)) (.of_le_mul_dist fun a b => ?_), fun u x => congrArg u (q x), fun u k => ?_⟩
  --> a b : XX 1  ⊢ dist a b ≤ ↑1 * dist (L a + Fin.cons 0 y) (L b + Fin.cons 0 y)
  · rw [q, q, NNReal.coe_one, one_mul, dist_pi_le_iff dist_nonneg, Fin.forall_fin_one]; /-> ⊢ dist (a 0) (b 0) ≤ dist (Fin.cons (a 0) y) (Fin.cons (b 0) y) -/ exact dist_le_pi_dist (Fin.cons (a 0) y : XX 3) (Fin.cons (b 0) y) 0
  --> u : Sch 3;  k : Fin 3
  --> ⊢ ∂_{ev 0 k} ((compCLMOfAntilipschitz ℝ ⋯ ⋯) u) = (compCLMOfAntilipschitz ℝ ⋯ ⋯) (∂_{ev 0 k} u)
  ext x
  --> x : XX 1
  --> ⊢ (∂_{ev 0 k} ((compCLMOfAntilipschitz ℝ ⋯ ⋯) u)) x = ((compCLMOfAntilipschitz ℝ ⋯ ⋯) (∂_{ev 0 k} u)) x
  exact congrArg (· (ev 0 k)) ((u.hasFDerivAt _).comp x (L.hasFDerivAt.add_const (Fin.cons 0 y))).fderiv
def R12 (φ : Space → ℝ) (r : ℝ) := HI (fun x : XX 2 => ‖x 0 - x 1‖ * (φ (x 0) * φ (x 1))^2) r
lemma baz {φ r} (a : MemLp φ 2) (h : R12 φ r) (J : ℝ) (J0 : 0 ≤ J) (hJ : J * r ≤ 1) (u : Sch 3) : J * ∫ y, con (n := 1) φ (con (n := 2) φ u) y^2 ≤ Vf (wE 2) 0 u u := by
  have l := cc_l a a u
  --> l : MemLp (con φ (con φ ⇑u)) 2 volume
  have A : HI _ _ := ⟨(tn_l a (tn_l a l)).integrable_mul (u.memLp 2), (con_a a (tn_l a l) (u.memLp 2)).trans (con_a a l (con_l a (u.memLp 2)))⟩
  --> A : HI (tn φ (tn φ (con φ (con φ ⇑u))) * ⇑u) (∫ (y : XX 1), con φ (con φ ⇑u) y * con φ (con φ ⇑u) y)
  generalize con (n := 1) φ (con (n := 2) φ u) = g at *
  --> g : XX 1 → ℝ;  l : MemLp g 2 volume;  A : HI (tn φ (tn φ g) * ⇑u) (∫ (y : XX 1), g y * g y)
  --> ⊢ J * ∫ (y : XX 1), g y ^ 2 ≤ ((Vf (wE 2) 0) u) u
  have B := HI.pr ⟨(dn1 l).integrable_sq, int1 fun y => g y^2⟩ h 2
  --> B : HI (fun x => (g fun x_1 => x 2) ^ 2 * (‖(fun j => x (Fin.succAbove 2 j)) 0 - (fun j => x (Fin.succAbove 2 j)) 1‖ * (φ ((fun j => x (Fin.succAbove 2 j)) 0) * φ ((fun j => x (Fin.succAbove 2 j)) 1)) ^ 2)) ((∫ (x : XX 1), g x ^ 2) * r)
  have := ((A.mul (2*J)).sub (B.mul (J^2))).le ((adm_v (wE_ok 2) 0).h u u) ((rr_ae (wE_ok 2) 0).mono fun x hx => by
    --> x : XX 3;  hx : 0 < rr (wE 2) 0 x
    --> ⊢ 2 * J * (tn φ (tn φ g) * ⇑u) x - J ^ 2 * ((g fun x_1 => x 2) ^ 2 * (‖(fun j => x (Fin.succAbove 2 j)) 0 - (fun j => x (Fin.succAbove 2 j)) 1‖ * (φ ((fun j => x (Fin.succAbove 2 j)) 0) * φ ((fun j => x (Fin.succAbove 2 j)) 1)) ^ 2)) ≤ (rr (wE 2) 0 x)⁻¹ * (u x * u x)
    have q : (fun j : Fin 1 => x j.succ.succ) = fun _ => x 2 := by funext j; fin_cases j; /-> ⊢ x ((fun i => i) ⟨0, ⋯⟩).succ.succ = x 2 -/ rfl
    --> q : (fun j => x j.succ.succ) = fun x_1 => x 2
    simp only [Pi.mul_apply, tn, q]
    --> ⊢ 2 * J * (φ (x 0) * (φ (x (Fin.succ 0)) * g fun x_1 => x 2) * u x) - J ^ 2 * ((g fun x_1 => x 2) ^ 2 * (‖x (Fin.succAbove 2 0) - x (Fin.succAbove 2 1)‖ * (φ (x (Fin.succAbove 2 0)) * φ (x (Fin.succAbove 2 1))) ^ 2)) ≤ (rr (wE 2) 0 x)⁻¹ * (u x * u x)
    simp only [rr_E] at hx ⊢
    --> hx : 0 < ‖x (2 + 1) - x (2 + 2)‖  ⊢ … ≤ ‖x (2 + 1) - x (2 + 2)‖⁻¹ * (u x * u x)
    change 2*J*(φ (x 0) * (φ (x 1) * _) * _) - J^2 * (_ * (‖x 0 - x 1‖ * (φ (x 0) * φ (x 1))^2)) ≤ ‖x 0 - x 1‖⁻¹ * _
    --> ⊢ 2 * J * (φ (x 0) * (φ (x 1) * g fun x_1 => x 2) * u x) - J ^ 2 * ((g fun x_1 => x 2) ^ 2 * (‖x 0 - x 1‖ * (φ (x 0) * φ (x 1)) ^ 2)) ≤ ‖x 0 - x 1‖⁻¹ * (u x * u x)
    rw [le_inv_mul_iff₀ (by exact hx)]; /-> ⊢ ‖x 0 - x 1‖ * (… - …) ≤ u x * u x -/ nlinarith [sq_nonneg (u x - J*‖x 0 - x 1‖*φ (x 0)*φ (x 1)*g fun _ => x 2)])
  --> this : (2 * J * ∫ (y : XX 1), g y * g y) - J ^ 2 * ((∫ (x : XX 1), g x ^ 2) * r) ≤ ((wf fun x => (rr (wE 2) 0 x)⁻¹) u) u
  simp only [← sq] at this
  --> this : (2 * J * ∫ (y : XX 1), g y ^ 2) - J ^ 2 * ((∫ (y : XX 1), g y ^ 2) * r) ≤ …
  have p : 0 ≤ J * ∫ y, g y^2 := by positivity
  unfold Vf; /-> ⊢ J * ∫ (y : XX 1), g y ^ 2 ≤ ((wf fun x => (rr (wE 2) 0 x)⁻¹) u) u -/ nlinarith
def cyc : Equiv.Perm (Fin 3) := finRotate 3
def sw : Equiv.Perm (Fin 3) := Equiv.swap 0 1
lemma c3_c (f g h u) : c3 f g h (act cyc u) = c3 h f g u := by
  rw [c3, ← int_perm cyc]; simp only [act_c]; congr 1; ext x; change f (x 1) * (g (x 2) * h (x 0)) * _ = _; /-> x : XX 3  ⊢ f (x 1) * (g (x 2) * h (x 0)) * u x = h (x 0) * (f (x 1) * g (x 2)) * u x -/ ring
lemma c3_s (f g h u) (a : act sw u = -u) : c3 f g h u = -c3 g f h u := by
  rw [c3, c3, ← int_perm sw, ← integral_neg]; congr 1; ext x; rw [← act_c sw u x, a]; change f (x 1) * (g (x 0) * h (x 2)) * _ = -(_ * -u _); /-> x : XX 3  ⊢ f (x 1) * (g (x 0) * h (x 2)) * u (x ∘ ⇑sw) = -(g (x 0) * (f (x 1) * h (x 2)) * -u (x ∘ ⇑sw)) -/ ring
open Classical in
lemma three0 (o : ONB e) (z : ι) (S : Finset ι) (zS : z ∈ S) {μ a b ρ β C l J r : ℝ} (hr : R12 (e z) r) (J0 : 0 ≤ J) (hJ : J*r ≤ 1) (l0 : 0 ≤ l) (C0 : 0 ≤ C) (hβ : l*J + C ≤ β)
    (H : ∀ f : Sch 1, ρ * ip f f - β * (∫ x, e z x * s1 f x)^2 - C * ∑ i ∈ S, (∫ x, e i x * s1 f x)^2 ≤ h1 μ a b 0 f)
    (u : Sch 3) (an : act sw u = -u) (k : ∀ i ∈ S, c3 (e z) (e i) (e z) u = 0) : (3*ρ - 2*(β+C) + l*J) * ip u u ≤ ∑ i, (h1 μ a b i u + l * Vf (wE i) 0 u u) := by
  let c (u : Sch 3) (p : ι × ι × ι) := c3 (e p.1) (e p.2.1) (e p.2.2) u ^ 2
  have P1 (u : Sch 3) i j : HasSum (fun k => c u (i,j,k)) (∫ y, con (n := 1) (e j) (con (n := 2) (e i) u) y^2) := by
    simp only [c, c3_e (o.l _) (o.l _) (o.l _)]; rw [← int1]; /-> ⊢ HasSum (fun k => (∫ (z : Space), e k z * con (e j) (con (e i) ⇑u) fun x => z) ^ 2) (∫ (z : Space), (con (e j) (con (e i) ⇑u) fun x => z) ^ 2) -/ exact o.p _ (dn1 (cc_l (o.l _) (o.l _) u))
  have P2 (u : Sch 3) i : HasSum (fun k => c u (i,k)) _ := hs_pr (fun _ => sq_nonneg _) (P1 u i) (o.s (con_l (o.l i) (u.memLp 2)))
  --> P2 : ∀ (u : Sch 3) (i : ι), HasSum (fun k => c u (i, k)) (∫ (x : XX (1 + 1)), con (e i) (⇑u) x ^ 2)
  have P3 (u : Sch 3) : HasSum (c u) (ip u u) := by simpa only [ip_e, ← sq] using hs_pr (f := c u) (fun _ => sq_nonneg _) (P2 u) (o.s (u.memLp 2))
  let W (i j : ι) : ℝ := ρ - (if i = z then β else 0) - (if i ∈ S then C else 0) + if i = z ∧ j = z then l*J else 0
  have M (u : Sch 3) : ∃ s ≤ h1 μ a b 0 u + l * Vf (wE 2) 0 u u, HasSum (fun p => W p.1 p.2.1 * c u p) s := by
    have := ((((P3 u).mul_left ρ).sub ((hs_at z (P2 u z)).mul_left β)).sub ((hasSum_sum (s := S) fun i _ => hs_at i (P2 u i)).mul_left C)).add
      (((hs_at (f := fun p : ι × ι × ι => if p.2.1 = z then c u p else 0) z (hs_at (f := fun p => c u (z,p)) z (P1 u z z))).mul_left J).mul_left l)
    --> this : HasSum (fun b => ((ρ * c u b - β * if b.1 = z then c u b else 0) - C * ∑ i ∈ S, if b.1 = i then c u b else 0) + l * (J * if b.1 = z then if b.2.1 = z then c u b else 0 else 0)) (((ρ * (ip u) u - β * ∫ (x : XX (1 + 1)), con (e z) (⇑u) x ^ 2) - C * ∑ i ∈ S, ∫ (x : XX (1 + 1)), con (e i) (⇑u) x ^ 2) + l * (J * ∫ (y : XX 1), con (e z) (con (e z) ⇑u) y ^ 2))
    refine ⟨_, add_le_add ?_ (mul_le_mul_of_nonneg_left (baz (o.l z) hr J J0 hJ u) l0), this.congr_fun fun p => ?_⟩
    --> ⊢ (ρ * (ip u) u - β * ∫ (x : XX (1 + 1)), con (e z) (⇑u) x ^ 2) - C * ∑ i ∈ S, ∫ (x : XX (1 + 1)), con (e i) (⇑u) x ^ 2 ≤ h1 μ a b 0 u
    · have I i := hi (con_l (o.l i) (u.memLp 2)).integrable_sq
      --> I : ∀ (i : ι), HI (fun x => con (e i) (⇑u) x ^ 2) (∫ (x : XX 2), con (e i) (⇑u) x ^ 2)
      have V R := ((adm_v (wN_ok 0) R).h u u).sl
      --> V : ∀ (R : Space), HI (fun y => ∫ (z : Space), (rr (wN 0) R (Fin.cons z y))⁻¹ * (u (Fin.cons z y) * u (Fin.cons z y))) (((wf fun x => (rr (wN 0) R x)⁻¹) u) u)
      refine ((((ip_h u u).sl.mul _).sub ((I z).mul _)).sub ((HI.sum _ I).mul _)).le (((((HI.sum _ fun k => (ip_h _ _).sl).mul _).mul _).sub ((V _).mul _)).sub ((V _).mul _)) (.of_forall fun y => ?_)
      --> y : XX 2
      --> ⊢ (ρ * ∫ (z : Space), u (Fin.cons z y) * u (Fin.cons z y)) - β * con (e z) (⇑u) y ^ 2 - C * ∑ i ∈ S, con (e i) (⇑u) y ^ 2 ≤ (μ * (1 / 2 * ∑ i, ∫ (z : Space), (∂_{ev 0 i} u) (Fin.cons z y) * (∂_{ev 0 i} u) (Fin.cons z y)) - a * ∫ (z : Space), (rr (wN 0) RA (Fin.cons z y))⁻¹ * (u (Fin.cons z y) * u (Fin.cons z y))) - b * ∫ (z : Space), (rr (wN 0) RB (Fin.cons z y))⁻¹ * (u (Fin.cons z y) * u (Fin.cons z y))
      obtain ⟨T, t, d⟩ := slice y
      --> T : Sch 3 → Sch 1;  t : ∀ (u : Sch 3) (x : XX 1), (T u) x = u (Fin.cons (x 0) y)
      --> d : ∀ (u : Sch 3) (k : Fin 3), ∂_{ev 0 k} (T u) = T (∂_{ev 0 k} u)
      have := H (T u)
      --> this : ρ * (ip (T u)) (T u) - β * (∫ (x : Space), e z x * (s1 (T u)) x) ^ 2 - C * ∑ i ∈ S, (∫ (x : Space), e i x * (s1 (T u)) x) ^ 2 ≤ h1 μ a b 0 (T u)
      simp only [h1, Kin1, d, ip_e, Vf, (adm_v (wN_ok _) _).e, ← int1, s1_e, t] at this
      simpa only [rr_N, con, Fin.cons_zero] using this
    --> p : ι × ι × ι
    --> ⊢ W p.1 p.2.1 * c u p = ((ρ * c u p - β * if p.1 = z then c u p else 0) - C * ∑ i ∈ S, if p.1 = i then c u p else 0) + l * (J * if p.1 = z then if p.2.1 = z then c u p else 0 else 0)
    · simp only [sum_ite_eq, W]; /-> ⊢ (((ρ - if p.1 = z then β else 0) - if p.1 ∈ S then C else 0) + if p.1 = z ∧ p.2.1 = z then l * J else 0) * c u p = (… - C * if p.1 ∈ S then c u p else 0) + … -/ split_ifs <;> first | tauto | ring
  let E : ι × ι × ι ≃ ι × ι × ι := ⟨fun p => (p.2.1,p.2.2,p.1), fun p => (p.2.2,p.1,p.2.1), fun _ => rfl, fun _ => rfl⟩
  obtain ⟨s0, a0, b0⟩ := M u
  --> s0 : ℝ;  a0 : s0 ≤ h1 μ a b 0 u + l * ((Vf (wE 2) 0) u) u
  --> b0 : HasSum (fun p => W p.1 p.2.1 * c u p) s0
  obtain ⟨s1, a1, b1⟩ := M (act cyc u)
  --> s1 : ℝ;  a1 : s1 ≤ h1 μ a b 0 ((act cyc) u) + l * ((Vf (wE 2) 0) ((act cyc) u)) ((act cyc) u)
  --> b1 : HasSum (fun p => W p.1 p.2.1 * c ((act cyc) u) p) s1
  obtain ⟨s2, a2, b2⟩ := M (act cyc (act cyc u))
  --> s2 : ℝ
  --> a2 : s2 ≤ h1 μ a b 0 ((act cyc) ((act cyc) u)) + l * ((Vf (wE 2) 0) ((act cyc) ((act cyc) u))) ((act cyc) ((act cyc) u))
  --> b2 : HasSum (fun p => W p.1 p.2.1 * c ((act cyc) ((act cyc) u)) p) s2
  refine (hasSum_le (fun ⟨i,j,m⟩ => ?_) ((P3 u).mul_left _) ((b0.add (E.hasSum_iff.2 b1)).add (E.hasSum_iff.2 (E.hasSum_iff.2 b2)))).trans ?_
  swap
  --> x✝ : ι × ι × ι;  i j m : ι
  --> ⊢ (3 * ρ - 2 * (β + C) + l * J) * c u (i, j, m) ≤ W (i, j, m).1 (i, j, m).2.1 * c u (i, j, m) + ((fun p => W p.1 p.2.1 * c ((act cyc) u) p) ∘ ⇑E) (i, j, m) + (((fun p => W p.1 p.2.1 * c ((act cyc) ((act cyc) u)) p) ∘ ⇑E) ∘ ⇑E) (i, j, m)
  · simp only [Function.comp, E, Equiv.coe_fn_mk, c, c3_c, ← add_mul]
    --> ⊢ (3 * ρ - 2 * (β + C) + l * J) * c3 (e i) (e j) (e m) u ^ 2 ≤ (W i j + W j m + W m i) * c3 (e i) (e j) (e m) u ^ 2
    by_cases n : c3 (e i) (e j) (e m) u = 0
    --> n : c3 (e i) (e j) (e m) u = 0
    · simp [n]
    --> n : ¬c3 (e i) (e j) (e m) u = 0
    have s := c3_s (e i) (e j) (e m) u an
    --> s : c3 (e i) (e j) (e m) u = -c3 (e j) (e i) (e m) u
    have x1 : ¬(i = z ∧ j = z) := by rintro ⟨p, q⟩; rw [p, q] at s n; /-> n : ¬c3 (e z) (e z) (e m) u = 0;  s : c3 (e z) (e z) (e m) u = -c3 (e z) (e z) (e m) u;  p : i = z;  q : j = z  ⊢ False -/ exact n (by linarith)
    have x2 : ¬(i = z ∧ j ∈ S ∧ m = z) := by rintro ⟨p, q, t⟩; rw [p, t] at n; /-> n : ¬c3 (e z) (e j) (e z) u = 0;  p : i = z;  q : j ∈ S;  t : m = z  ⊢ False -/ exact n (k _ q)
    have x3 : ¬(j = z ∧ i ∈ S ∧ m = z) := by rintro ⟨p, q, t⟩; rw [s, p, t, k _ q] at n; /-> n : ¬-0 = 0;  p : j = z;  q : i ∈ S;  t : m = z  ⊢ False -/ simp at n
    gcongr ?_ * _
    --> ⊢ 3 * ρ - 2 * (β + C) + l * J ≤ W i j + W j m + W m i
    have := mul_nonneg l0 J0
    --> this : 0 ≤ l * J
    simp only [W]; clear * - x1 x2 x3 this C0 hβ zS
    --> ⊢ 3 * ρ - 2 * (β + C) + l * J ≤ (((ρ - if i = z then β else 0) - if i ∈ S then C else 0) + if i = z ∧ j = z then l * J else 0) + (((ρ - if j = z then β else 0) - if j ∈ S then C else 0) + if j = z ∧ m = z then l * J else 0) + (((ρ - if m = z then β else 0) - if m ∈ S then C else 0) + if m = z ∧ i = z then l * J else 0)
    by_cases p : i = z <;> by_cases q : j = z <;> by_cases t : m = z <;> simp_all <;> (try split_ifs) <;> linarith
  --> ⊢ s0 + s1 + s2 ≤ ∑ i, (h1 μ a b i u + l * ((Vf (wE i) 0) u) u)
  simp only [h1, Kin1_act, V_N, V_E, Fin.sum_univ_three, show cyc 0 = 1 from rfl, show cyc 1 = 2 from rfl, show cyc 2 = 0 from rfl] at a0 a1 a2 ⊢
  --> a0 : s0 ≤ μ * Kin1 0 u - a * ((Vf (wN 0) RA) u) u - b * ((Vf (wN 0) RB) u) u + l * ((Vf (wE 2) 0) u) u
  --> a1 : s1 ≤ μ * Kin1 1 u - a * ((Vf (wN 1) RA) u) u - b * ((Vf (wN 1) RB) u) u + l * ((Vf (wE 0) 0) u) u
  --> a2 : s2 ≤ μ * Kin1 2 u - a * ((Vf (wN 2) RA) u) u - b * ((Vf (wN 2) RB) u) u + l * ((Vf (wE 1) 0) u) u
  --> ⊢ s0 + s1 + s2 ≤ μ * Kin1 0 u - a * ((Vf (wN 0) RA) u) u - b * ((Vf (wN 0) RB) u) u + l * ((Vf (wE 0) 0) u) u + (μ * Kin1 1 u - a * ((Vf (wN 1) RA) u) u - b * ((Vf (wN 1) RB) u) u + l * ((Vf (wE 1) 0) u) u) + (μ * Kin1 2 u - a * ((Vf (wN 2) RA) u) u - b * ((Vf (wN 2) RB) u) u + l * ((Vf (wE 2) 0) u) u)
  linarith
open Classical in
lemma ex_b (K : Submodule ℝ LL) [FiniteDimensional ℝ K] (p : LL) (hp : p ∈ K) (n1 : ‖p‖ = 1) : ∃ (ι : Type) (_ : Countable ι) (b : HilbertBasis ι ℝ LL) (z : ι) (S : Finset ι),
    z ∈ S ∧ b z = p ∧ (∀ i ∈ S, b i ∈ K) ∧ ∀ v ∈ K, ∀ f, inner ℝ v f = inner ℝ v (∑ i ∈ S, inner ℝ (b i) f • b i) := by
  obtain ⟨s, c, m, hc⟩ := Orthonormal.exists_orthonormalBasis_extension (𝕜 := ℝ) (v := {(⟨p,hp⟩ : K)}) (by simpa [orthonormal_subtype_iff_ite] using n1)
  --> s : Finset ↥K;  c : OrthonormalBasis ↥s ℝ ↥K;  m : {⟨p, hp⟩} ⊆ ↑s;  hc : ⇑c = Subtype.val
  have o := c.orthonormal.comp_linearIsometry K.subtypeₗᵢ
  --> o : Orthonormal ℝ (⇑K.subtypeₗᵢ ∘ ⇑c)
  obtain ⟨w, b, sw, hb⟩ := o.toSubtypeRange.exists_hilbertBasis_extension
  --> w : Set ↥LL;  b : HilbertBasis ↑w ℝ ↥LL;  sw : Set.range (⇑K.subtypeₗᵢ ∘ ⇑c) ⊆ w
  --> hb : ⇑b = Subtype.val
  let j (i : s) : w := ⟨c i, sw ⟨i, rfl⟩⟩
  have bj i : b (j i) = c i := by rw [hb]
  have ji : j.Injective := fun x y h => o.linearIndependent.injective (congrArg Subtype.val h :)
  have : Fact ((2:ENNReal) ≠ ⊤) := ⟨by simp⟩
  refine ⟨w, ?_, b, j ⟨_, m rfl⟩, univ.image j, mem_image_of_mem _ (mem_univ _), by rw [bj, hc], forall_mem_image.2 fun i _ => bj i ▸ (c i).2, fun v hv f => ?_⟩
  --> ⊢ Countable ↑w
  · refine Pairwise.countable_of_isOpen_disjoint (s := fun i => Metric.ball (b i) (1/2)) (fun x y h => Metric.ball_disjoint_ball ?_) (fun _ => Metric.isOpen_ball) (fun _ => by simp)
    --> x y : ↑w;  h : x ≠ y  ⊢ 1 / 2 + 1 / 2 ≤ dist (b x) (b y)
    have := norm_sub_sq_real (b x) (b y)
    --> this : ‖b x - b y‖ ^ 2 = ‖b x‖ ^ 2 - 2 * inner ℝ (b x) (b y) + ‖b y‖ ^ 2
    rw [b.orthonormal.1, b.orthonormal.1, b.orthonormal.2 h] at this
    --> this : ‖b x - b y‖ ^ 2 = 1 ^ 2 - 2 * 0 + 1 ^ 2
    rw [dist_eq_norm]; /-> ⊢ 1 / 2 + 1 / 2 ≤ ‖b x - b y‖ -/ nlinarith [norm_nonneg (b x - b y)]
  --> v : ↥LL;  hv : v ∈ K;  f : ↥LL  ⊢ inner ℝ v f = inner ℝ v (∑ i ∈ image j univ, inner ℝ (b i) f • b i)
  have := congrArg (fun x : K => inner ℝ (x:LL) f) (c.sum_repr' ⟨v,hv⟩)
  --> this : inner ℝ (↑(∑ i, inner ℝ (c i) ⟨v, hv⟩ • c i)) f = inner ℝ (↑⟨v, hv⟩) f
  rw [sum_image ji.injOn]
  --> ⊢ inner ℝ v f = inner ℝ v (∑ x, inner ℝ (b (j x)) f • b (j x))
  simp only [Submodule.coe_sum, Submodule.coe_smul, sum_inner, real_inner_smul_left, Submodule.coe_inner] at this
  --> this : ∑ x, inner ℝ (↑(c x)) v * inner ℝ (↑(c x)) f = inner ℝ v f
  simp only [← this, inner_sum, bj, real_inner_smul_right, real_inner_comm v, mul_comm]
def tL (u : Sch 1) : LL := ((s1 u).memLp 2).toLp
lemma tL_i (u v) : inner ℝ (tL u) (tL v) = ip u v := (in_h _ _).2.symm.trans (s1_ip u v)
open Classical in
lemma three (ψ : Fin 5 → Sch 1) {μ a b ρ β C l J r s : ℝ} (hs : 1 ≤ s^2) (n1 : s^2 * ip (ψ 0) (ψ 0) = 1) (hr : R12 (s1 (ψ 0)) r) (J0 : 0 ≤ J) (hJ : J*(s^4*r) ≤ 1) (l0 : 0 ≤ l) (C0 : 0 ≤ C) (hβ : l*J + C ≤ β)
    (G : ∀ c : Fin 5 → ℝ, ∑ i, ∑ j, c i * ip (ψ i) (ψ j) * c j ≤ ∑ i, c i^2)
    (H : ∀ f : Sch 1, ρ * ip f f - β * ip (ψ 0) f^2 - C * ∑ i, ip (ψ i) f^2 ≤ h1 μ a b 0 f)
    (u : Sch 3) (an : act sw u = -u) (k : ∀ i : Fin 4, c3 (s1 (ψ 0)) (s1 (ψ i.succ)) (s1 (ψ 0)) u = 0) : (3*ρ - 2*(β+C) + l*J) * ip u u ≤ ∑ i, (h1 μ a b i u + l * Vf (wE i) 0 u u) := by
  let K := Submodule.span ℝ (Set.range fun i => tL (ψ i))
  have : FiniteDimensional ℝ K := .span_of_finite _ (Set.finite_range _)
  have me i : tL (ψ i) ∈ K := Submodule.subset_span ⟨i, rfl⟩
  obtain ⟨ι, ct, B, z, S, zS, bz, bK, pr⟩ := ex_b K (tL (s • ψ 0)) (K.smul_mem s (me 0)) (by
    --> ⊢ ‖tL (s • ψ 0)‖ = 1
    rw [norm_eq_sqrt_real_inner, tL_i]; simp; /-> ⊢ s * (s * (ip (ψ 0)) (ψ 0)) = 1 -/ linarith)
  --> ι : Type;  ct : Countable ι;  B : HilbertBasis ι ℝ ↥LL;  z : ι;  S : Finset ι;  zS : z ∈ S
  --> bz : B z = tL (s • ψ 0);  bK : ∀ i ∈ S, B i ∈ K
  --> pr : ∀ v ∈ K, ∀ (f : ↥LL), inner ℝ v f = inner ℝ v (∑ i ∈ S, inner ℝ (B i) f • B i)
  let e (i : ι) : Space → ℝ := if i = z then s1 (s • ψ 0) else B i
  have ez : e z = s1 (s • ψ 0) := if_pos rfl
  have ae i : B i =ᵐ[volume] e i := by
    by_cases h : i = z
    --> h : i = z
    · rw [h, ez, bz]; /-> ⊢ ↑↑(tL (s • ψ 0)) =ᵐ[volume] ⇑(s1 (s • ψ 0)) -/ exact MemLp.coeFn_toLp _
    --> h : ¬i = z
    · simp [e, h]
  have el i := (Lp.memLp (B i)).ae_eq (ae i)
  --> el : ∀ (i : ι), MemLp (e i) 2 volume
  have ei i {f} (h : MemLp f 2) : ∫ x, e i x * f x = inner ℝ (B i) h.toLp := by
    rw [(in_h (el i) h).2, ← MemLp.toLp_congr (Lp.memLp _) _ (ae i), Lp.toLp_coeFn]
  refine three0 (e := e) ⟨ct, el, fun f h => ?_⟩ z S zS ((HI.mul hr (s^4)).cg fun x => by simp [ez]; ring) J0 hJ l0 C0 hβ (fun f => le_trans ?_ (H f)) u an fun i hi => ?_
  --> f : Space → ℝ;  h : MemLp f 2 volume
  --> ⊢ HasSum (fun a => (∫ (z : Space), e a z * f z) ^ 2) (∫ (z : Space), f z ^ 2)
  · simpa only [ei _ h, sq, (in_h h h).2, real_inner_comm h.toLp] using B.hasSum_inner_mul_inner h.toLp h.toLp
  --> f : Sch 1
  --> ⊢ ρ * (ip f) f - β * (∫ (x : Space), e z x * (s1 f) x) ^ 2 - C * ∑ i ∈ S, (∫ (x : Space), e i x * (s1 f) x) ^ 2 ≤ ρ * (ip f) f - β * (ip (ψ 0)) f ^ 2 - C * ∑ i, (ip (ψ i)) f ^ 2
  · have := mul_nonneg l0 J0
    --> this : 0 ≤ l * J
    gcongr _ - β * ?_ - C * ?_
    --> ⊢ 0 ≤ β
    · linarith
    --> ⊢ (ip (ψ 0)) f ^ 2 ≤ (∫ (x : Space), e z x * (s1 f) x) ^ 2
    · rw [ez, s1_ip]; simp; /-> ⊢ (ip (ψ 0)) f ^ 2 ≤ (s * (ip (ψ 0)) f) ^ 2 -/ nlinarith [sq_nonneg (ip (ψ 0) f)]
    --> ⊢ ∑ i, (ip (ψ i)) f ^ 2 ≤ ∑ i ∈ S, (∫ (x : Space), e i x * (s1 f) x) ^ 2
    simp only [ei _ ((s1 f).memLp 2)]
    --> ⊢ ∑ i, (ip (ψ i)) f ^ 2 ≤ ∑ x ∈ S, inner ℝ (B x) (MemLp.toLp ⇑(s1 f) ⋯) ^ 2
    have p i := pr _ (me i) (tL f)
    --> p : ∀ (i : Fin 5), inner ℝ (tL (ψ i)) (tL f) = inner ℝ (tL (ψ i)) (∑ i ∈ S, inner ℝ (B i) (tL f) • B i)
    have q := B.orthonormal.inner_sum (fun i => inner ℝ (B i) (tL f)) (fun i => inner ℝ (B i) (tL f)) S
    --> q : inner ℝ (∑ i ∈ S, inner ℝ (B i) (tL f) • B i) (∑ i ∈ S, inner ℝ (B i) (tL f) • B i) = ∑ i ∈ S, (starRingEnd ℝ) (inner ℝ (B i) (tL f)) * inner ℝ (B i) (tL f)
    generalize ∑ i ∈ S, inner ℝ (B i) (tL f) • B i = g at p q
    --> g : ↥LL;  p : ∀ (i : Fin 5), inner ℝ (tL (ψ i)) (tL f) = inner ℝ (tL (ψ i)) g
    --> q : inner ℝ g g = ∑ i ∈ S, (starRingEnd ℝ) (inner ℝ (B i) (tL f)) * inner ℝ (B i) (tL f)
    have t := real_inner_self_nonneg (x := ∑ i, ip (ψ i) f • tL (ψ i) - g)
    --> t : 0 ≤ inner ℝ (∑ i, (ip (ψ i)) f • tL (ψ i) - g) (∑ i, (ip (ψ i)) f • tL (ψ i) - g)
    rw [real_inner_sub_sub_self, q] at t
    --> t : 0 ≤ inner ℝ (∑ i, (ip (ψ i)) f • tL (ψ i)) (∑ i, (ip (ψ i)) f • tL (ψ i)) - 2 * inner ℝ (∑ i, (ip (ψ i)) f • tL (ψ i)) g + ∑ i ∈ S, (starRingEnd ℝ) (inner ℝ (B i) (tL f)) * inner ℝ (B i) (tL f)
    have := G fun i => ip (ψ i) f
    --> this : ∑ i, ∑ j, (ip (ψ i)) f * (ip (ψ i)) (ψ j) * (ip (ψ j)) f ≤ ∑ i, (ip (ψ i)) f ^ 2
    simp only [Fin.sum_univ_five, inner_add_left, inner_add_right, real_inner_smul_left, real_inner_smul_right, ← p, tL_i, conj_trivial, ← sq] at t this ⊢
    --> ⊢ (ip (ψ 0)) f ^ 2 + (ip (ψ 1)) f ^ 2 + (ip (ψ 2)) f ^ 2 + (ip (ψ 3)) f ^ 2 + (ip (ψ 4)) f ^ 2 ≤ …
    unfold tL at t; linarith
  --> i : ι;  hi : i ∈ S  ⊢ c3 (e z) (e i) (e z) u = 0
  have m := (s1 (ψ 0)).memLp 2 (volume : Measure Space)
  --> m : MemLp (⇑(s1 (ψ 0))) 2 volume
  have gl := dn1 (cc_l m m (act cyc (act cyc u)))
  --> gl : MemLp (fun x => con (⇑(s1 (ψ 0))) (con ⇑(s1 (ψ 0)) ⇑((act cyc) ((act cyc) u))) fun x_1 => x) 2 volume
  have E {f : Space → ℝ} (h : MemLp f 2) := c3_e m m h (act cyc (act cyc u))
  --> E : ∀ {f : Space → ℝ}, MemLp f 2 volume → c3 (⇑(s1 (ψ 0))) (⇑(s1 (ψ 0))) f ((act cyc) ((act cyc) u)) = ∫ (z : Space), f z * con (⇑(s1 (ψ 0))) (con ⇑(s1 (ψ 0)) ⇑((act cyc) ((act cyc) u))) fun x => z
  simp only [c3_c] at E
  --> E : ∀ {f : Space → ℝ}, MemLp f 2 volume → c3 (⇑(s1 (ψ 0))) f (⇑(s1 (ψ 0))) u = …
  have : c3 (s1 (ψ 0)) (e i) (s1 (ψ 0)) u = 0 := by
    rw [E (el i), ei i gl]
    --> ⊢ inner ℝ (B i) (MemLp.toLp (fun x => con (⇑(s1 (ψ 0))) (con ⇑(s1 (ψ 0)) ⇑((act cyc) ((act cyc) u))) fun x_1 => x) gl) = 0
    refine (Submodule.span_le (p := LinearMap.ker ((innerₗ LL).flip (gl.toLp _)))).2 ?_ (bK i hi)
    --> ⊢ (Set.range fun i => tL (ψ i)) ⊆ ↑((innerₗ ↥LL).flip …).ker
    rintro _ ⟨j, rfl⟩
    --> j : Fin 5  ⊢ (fun i => tL (ψ i)) j ∈ …
    refine (in_h ((s1 (ψ j)).memLp 2 (volume : Measure Space)) gl).2.symm.trans ((E ((s1 (ψ j)).memLp 2 volume)).symm.trans ?_)
    --> ⊢ c3 (⇑(s1 (ψ 0))) (⇑(s1 (ψ j))) (⇑(s1 (ψ 0))) u = 0
    induction j using Fin.cases with
    --> ⊢ c3 (⇑(s1 (ψ 0))) (⇑(s1 (ψ 0))) (⇑(s1 (ψ 0))) u = 0
    | zero => linarith [c3_s (s1 (ψ 0)) (s1 (ψ 0)) (s1 (ψ 0)) u an]
    --> j : Fin 4  ⊢ c3 (⇑(s1 (ψ 0))) (⇑(s1 (ψ j.succ))) (⇑(s1 (ψ 0))) u = 0
    | succ j => exact k j
  rw [← mul_zero (s^2), ← this, c3, c3, ← integral_const_mul]; congr 1; ext x; simp [ez]; /-> x : XX 3  ⊢ s * (s1 (ψ 0)) (x 0) * (e i (x 1) * (s * (s1 (ψ 0)) (x 2))) * u x = s ^ 2 * ((s1 (ψ 0)) (x 0) * (e i (x 1) * (s1 (ψ 0)) (x 2)) * u x) -/ ring
end
section
open Numerics Matrix
variable {n : ℕ}
def F5 (k : ℕ) : ℕ → BF n
  | 0 => ∑ j ∈ range (nn k+1), ww k j • Hm 0 (tt k j)
  | 1 => ∑ j ∈ range (nn k+1), ww k j • ((2*mu k) • Hm 1 (tt k j) - En k • Hm 0 (tt k j))
  | 2 => ∑ j ∈ range (nn k+1), ww k j • ((4*mu k^2) • Hm 2 (tt k j) - (4*mu k*En k) • Hm 1 (tt k j) + En k^2 • Hm 0 (tt k j))
  | 3 => ip
  | _ => Kin
def TOK (k : ℕ) := tt k 0 = 0 ∧ ∀ j < nn k, 0 ≤ tt k (j+1)
lemma nodes_ok {k m} (T : TOK k) (h5 : m < 5) (u v : Sch n) (d0 d1 d2 d3 n0 n1 n2 : ℝ)
    (h : ∀ t ≥ 0, 0 < d0+t*(d1+t*(d2+t*d3)) ∧ Hm 0 t u v = ov0 (d0+t*(d1+t*(d2+t*d3))) (n0+t*(n1+t*n2))) :
    (if m = 3 then ov0 d0 n0 else nodes k m d0 d1 d2 d3 n0 n1 n2) = F5 k m u v := by
  have P (a b c d t : ℝ) : HasDerivAt (fun t => a+t*(b+t*(c+t*d))) (b+t*(2*c+t*(3*d))) t :=
    (((hasDerivAt_id' t).fun_mul (((hasDerivAt_id' t).fun_mul ((hasDerivAt_mul_const d).const_add c)).const_add b)).const_add a).congr_deriv (by ring)
  have K (D U Dp Up Dq Uq : ℝ → ℝ) (h : ∀ t ≥ 0, 0 < D t ∧ Hm 0 t u v = ov0 (D t) (U t)) (a : ∀ t, HasDerivAt D (Dp t) t) (b : ∀ t, HasDerivAt U (Up t) t)
      (c : ∀ t, HasDerivAt Dp (Dq t) t) (d : ∀ t, HasDerivAt Up (Uq t) t) (_ : Continuous Dq) (_ : Continuous Uq) (t) (ht : t ≥ 0) (f e) :
      (∀ x y, hh 1 f e (D t) (U t) (Dp t) (Up t) x y = 2*f*Hm 1 t u v - e*Hm 0 t u v) ∧ hh 2 f e (D t) (U t) (Dp t) (Up t) (Dq t) (Uq t) = 4*f^2*Hm 2 t u v - 4*f*e*Hm 1 t u v + e^2*Hm 0 t u v := by
    have q t (ht : t ≥ 0) := (b t).fun_div (a t) (h t ht).1.ne'
    --> q : ∀ t ≥ 0, HasDerivAt (fun y => U y / D y) ((Up t * D t - U t * Dp t) / D t ^ 2) t
    have o t (ht : t ≥ 0) : HasDerivAt (fun t => ov0 (D t) (U t)) (-(ov0 (D t) (U t) * (((3/2 - U t/D t)*Dp t + Up t)/D t))) t := by
      have p := (h t ht).1
      --> p : 0 < D t
      refine ((q t ht).fun_neg.exp.fun_div ((a t).fun_mul ((a t).sqrt p.ne')) (by positivity)).congr_deriv ?_
      --> ⊢ (rexp (-(U t / D t)) * -((Up t * D t - U t * Dp t) / D t ^ 2) * (D t * √(D t)) - rexp (-(U t / D t)) * (Dp t * √(D t) + D t * (Dp t / (2 * √(D t))))) / (D t * √(D t)) ^ 2 = -…
      have := sq_sqrt p.le
      --> this : √(D t) ^ 2 = D t
      unfold ov0 ov; generalize rexp _ = z; field_simp; /-> z : ℝ  ⊢ z * (-((Up t * D t - U t * Dp t) * √(D t) ^ 2 * 2) - D t * Dp t * (√(D t) ^ 2 * 2 + D t)) = -(z * √(D t) ^ 2 * (Dp t * (D t * 3 - U t * 2) + Up t * D t * 2)) -/ grind
    have r t (ht : t ≥ 0) := (o t ht).fun_mul (((((q t ht).const_sub (3/2)).fun_mul (c t)).fun_add (d t)).fun_div (a t) (h t ht).1.ne')
    --> r : ∀ t ≥ 0, HasDerivAt (fun i => ov0 (D i) (U i) * (((3 / 2 - U i / D i) * Dp i + Up i) / D i)) (-(ov0 (D t) (U t) * (((3 / 2 - U t / D t) * Dp t + Up t) / D t)) * (((3 / 2 - U t / D t) * Dp t + Up t) / D t) + ov0 (D t) (U t) * (((-((Up t * D t - U t * Dp t) / D t ^ 2) * Dp t + (3 / 2 - U t / D t) * Dq t + Uq t) * D t - ((3 / 2 - U t / D t) * Dp t + Up t) * Dp t) / D t ^ 2)) t
    have H1 := Hm_step (fun t ht => (h t ht).2) o fun t ht => (r t ht).continuousAt
    --> H1 : ∀ t ≥ 0, ((Hm (0 + 1) t) u) v = ov0 (D t) (U t) * (((3 / 2 - U t / D t) * Dp t + Up t) / D t)
    have H2 := Hm_step (g := fun t => _) H1 (fun t ht => (r t ht).congr_deriv (neg_neg _).symm) fun t ht => by
      --> ht✝ : t✝ ≥ 0
      --> ⊢ ContinuousAt (fun t => -(-(ov0 (D t) (U t) * (((3 / 2 - U t / D t) * Dp t + Up t) / D t)) * (((3 / 2 - U t / D t) * Dp t + Up t) / D t) + ov0 (D t) (U t) * (((-((Up t * D t - U t * Dp t) / D t ^ 2) * Dp t + (3 / 2 - U t / D t) * Dq t + Uq t) * D t - ((3 / 2 - U t / D t) * Dp t + Up t) * Dp t) / D t ^ 2))) t
      have p := (h t ht).1
      --> p : 0 < D t
      have := (a t).continuousAt; have := (b t).continuousAt; have := (c t).continuousAt; have := (d t).continuousAt
      --> this✝² : ContinuousAt D t;  this✝¹ : ContinuousAt U t;  this✝ : ContinuousAt Dp t
      --> this : ContinuousAt Up t
      unfold ov0 ov; /-> ⊢ ContinuousAt (fun t => -(-(rexp (-(U t / D t)) / (D t * √(D t)) * …) * … + rexp (-(U t / D t)) / (D t * √(D t)) * …)) t -/ fun_prop (disch := positivity)
    --> H2 : ∀ t ≥ 0, ((Hm (0 + 1 + 1) t) u) v = -(-(ov0 (D t) (U t) * (((3 / 2 - U t / D t) * Dp t + Up t) / D t)) * (((3 / 2 - U t / D t) * Dp t + Up t) / D t) + ov0 (D t) (U t) * (((-((Up t * D t - U t * Dp t) / D t ^ 2) * Dp t + (3 / 2 - U t / D t) * Dq t + Uq t) * D t - ((3 / 2 - U t / D t) * Dp t + Up t) * Dp t) / D t ^ 2))
    have p := (h t ht).1
    --> p : 0 < D t
    rw [H1 t ht, H2 t ht, (h t ht).2]
    constructor <;> intros <;> simp only [hh, ov0, if_true, show ¬ 2 = 1 by decide, if_false] <;> field_simp <;> ring
  have L := K _ _ (fun t => d1+t*(d2+t*d3)+t*(d2+t*d3+t*d3)) (fun t => n1+t*n2+t*n2) (fun t => 2*(d2+t*d3)+4*(t*d3)) (fun _ => 2*n2) h
    (fun t => (P ..).congr_deriv (by ring)) (fun t => ((P n0 n1 n2 0 t).congr_deriv (by ring)).congr_of_eventuallyEq (.of_forall fun _ => by ring))
    (fun t => ((P d1 (2*d2) (3*d3) 0 t).congr_deriv (by ring)).congr_of_eventuallyEq (.of_forall fun _ => by ring))
    (fun t => ((P n1 (2*n2) 0 0 t).congr_deriv (by ring)).congr_of_eventuallyEq (.of_forall fun _ => by ring)) (by fun_prop) (by fun_prop)
  have L0 := L 0 le_rfl
  have h0 := (h 0 le_rfl).2
  --> h0 : ((Hm 0 0) u) v = ov0 (d0 + 0 * (d1 + 0 * (d2 + 0 * d3))) (n0 + 0 * (n1 + 0 * n2))
  simp only [zero_mul, add_zero, mul_zero] at L0 h0
  --> L0 : ∀ (f e : ℝ), (∀ (x y : ℝ), hh 1 f e d0 n0 d1 n1 x y = 2 * f * ((Hm 1 0) u) v - e * ((Hm 0 0) u) v) ∧ hh 2 f e d0 n0 d1 n1 (2 * d2) (2 * n2) = 4 * f ^ 2 * ((Hm 2 0) u) v - 4 * f * e * ((Hm 1 0) u) v + e ^ 2 * ((Hm 0 0) u) v
  --> h0 : ((Hm 0 0) u) v = ov0 d0 n0
  interval_cases m
  --> h5 : 0 < 5  ⊢ (if 0 = 3 then ov0 d0 n0 else nodes k 0 d0 d1 d2 d3 n0 n1 n2) = ((F5 k 0) u) v
  iterate 3
    simp only [F5, nodes, LinearMap.sum_apply, two]; rw [sum_range_succ', add_comm (∑ _ ∈ _, _)]
    simp only [Nat.reduceEqDiff, if_true, if_false, zero_ne_one, one_ne_zero]
    refine congrArg₂ _ ?_ (sum_congr rfl fun j hj => ?_)
    · simp [T.1, L0, h0] <;> ring
    · have t := T.2 j (mem_range.1 hj); simp [L _ t, (h _ t).2] <;> ring
  --> h5 : 3 < 5  ⊢ (if 3 = 3 then ov0 d0 n0 else nodes k 3 d0 d1 d2 d3 n0 n1 n2) = ((F5 k 3) u) v
  · simp [F5, ip_Hm, h0]
  --> h5 : 4 < 5  ⊢ (if 4 = 3 then ov0 d0 n0 else nodes k 4 d0 d1 d2 d3 n0 n1 n2) = ((F5 k 4) u) v
  · simp [F5, nodes, Kin_Hm, L0]
lemma Ov_e {A : Mt n} (h : A.PosDef) (δ) : Ov A δ = ov0 A.det (∑ k, δ k ⬝ᵥ A.adjugate *ᵥ δ k) := by
  have : √A.det^3 = A.det * √A.det := by rw [pow_succ, sq_sqrt h.det_pos.le]
  simp only [Ov, gm, prod_div_distrib, Fin.prod_const, this, ← exp_sum, ov0, ov]
  --> ⊢ rexp (∑ x, -(δ x ⬝ᵥ A⁻¹ *ᵥ δ x)) / (det A * √(det A)) = rexp (-((∑ k, δ k ⬝ᵥ adjugate A *ᵥ δ k) / det A)) / (det A * √(det A))
  simp [Matrix.inv_def, smul_mulVec, ← mul_sum, div_eq_inv_mul]
lemma bz_e (x) : bz x = bo x 1 := by
  unfold bz; dsimp only; split_ifs with h
  --> h : 123e-14 < x  ⊢ hp * erf √x / √x = bo x 1
  · have p : 0 < x := by linarith
    have := intervalIntegral.integral_comp_mul_left (a := 0) (b := 1) (fun t => rexp (-t^2)) (sqrt_pos.2 p).ne'
    --> this : ∫ (x_1 : ℝ) in 0..1, rexp (-(√x * x_1) ^ 2) = (√x)⁻¹ • ∫ (x : ℝ) in √x * 0..√x * 1, rexp (-x ^ 2)
    simp only [mul_pow, sq_sqrt p.le, mul_zero, mul_one, smul_eq_mul] at this
    --> this : ∫ (x_1 : ℝ) in 0..1, rexp (-(x * x_1 ^ 2)) = (√x)⁻¹ * ∫ (x : ℝ) in 0..√x, rexp (-x ^ 2)
    simp only [bo, neg_mul, this, hp, Numerics.erf]; field_simp
  --> h : ¬123e-14 < x  ⊢ boys 0 x = bo x 1
  · simp [boys, bo]
lemma pv_e (m v r) : pv m v r = PV (m-7) v (r/v) := by
  simp only [pv, PV, bz_e, two, Numerics.one, PI, show m-7 = 0 ↔ m < 8 by omega]
def Cm (n i : ℕ) : Mt n := .of fun a b => C i a b
def sm (n i : ℕ) : Fin 3 → Fin n → ℝ := fun x a => s i x a
def gg (n i : ℕ) : Sch n := Gs (Cm n i) (sm n i)
structure OK (i : ℕ) : Prop where
  a : C i 1 0 = C i 0 1
  b : C i 2 0 = C i 0 2
  c : C i 2 1 = C i 1 2
  p : (Cm 3 i).PosDef
  q : (Cm 1 i).PosDef
  l : lab i < 3
  f : bent i = 0 → ∀ a < 3, s i 0 a = 0 ∧ s i 1 a = 0
lemma ok (F : Facts) {i} (h : i < size) : OK i := by
  obtain ⟨a, b, c, d, e, f, l, g⟩ := F.1 i h
  --> a : C i 1 0 = C i 0 1;  b : C i 2 0 = C i 0 2;  c : C i 2 1 = C i 1 2;  d : 0 < C i 0 0
  --> e : 0 < C i 0 0 * C i 1 1 - C i 0 1 ^ 2
  --> f : (C i 0 0 * C i 1 2 - C i 0 1 * C i 0 2) ^ 2 < (C i 0 0 * C i 1 1 - C i 0 1 ^ 2) * (C i 0 0 * C i 2 2 - C i 0 2 ^ 2)
  --> l : lab i < 3;  g : 0 < bent i ∨ ∀ a < 3, s i 0 a = 0 ∧ s i 1 a = 0
  have p : (Cm 3 i).PosDef := .of_dotProduct_mulVec_pos (by ext x y; fin_cases x <;> fin_cases y <;> simp [Cm, a, b, c]) fun x hx => by
    --> x : Fin 3 → ℝ;  hx : x ≠ 0  ⊢ 0 < star x ⬝ᵥ Cm 3 i *ᵥ x
    have f := sub_pos.2 f
    --> f : 0 < … - (C i 0 0 * C i 1 2 - C i 0 1 * C i 0 2) ^ 2
    have : 0 < (C i 0 0*C i 1 1-C i 0 1^2)*(C i 0 0*x 0+C i 0 1*x 1+C i 0 2*x 2)^2 + ((C i 0 0*C i 1 1-C i 0 1^2)*x 1+(C i 0 0*C i 1 2-C i 0 1*C i 0 2)*x 2)^2 +
        ((C i 0 0*C i 1 1-C i 0 1^2)*(C i 0 0*C i 2 2-C i 0 2^2) - (C i 0 0*C i 1 2-C i 0 1*C i 0 2)^2)*x 2^2 := by
      by_cases z : x 2 = 0
      --> z : x 2 = 0
      · by_cases y : x 1 = 0
        --> y : x 1 = 0
        · have : x 0 ≠ 0 := fun w => hx (by ext j; /-> w : x 0 = 0;  j : Fin 3  ⊢ x j = 0 j -/ fin_cases j <;> assumption)
          simp only [z, y, mul_zero, add_zero]; /-> ⊢ 0 < (C i 0 0 * C i 1 1 - C i 0 1 ^ 2) * (C i 0 0 * x 0) ^ 2 + 0 ^ 2 + … * 0 ^ 2 -/ positivity
        --> y : ¬x 1 = 0
        · simp only [z, mul_zero, add_zero]; /-> ⊢ 0 < (C i 0 0 * C i 1 1 - C i 0 1 ^ 2) * (C i 0 0 * x 0 + C i 0 1 * x 1) ^ 2 + ((C i 0 0 * C i 1 1 - C i 0 1 ^ 2) * x 1) ^ 2 + … * 0 ^ 2 -/ positivity
      --> z : ¬x 2 = 0
      · positivity
    refine pos_of_mul_pos_right (this.trans_eq ?_) (mul_pos d e).le
    --> ⊢ (C i 0 0 * C i 1 1 - C i 0 1 ^ 2) * (C i 0 0 * x 0 + C i 0 1 * x 1 + C i 0 2 * x 2) ^ 2 + ((C i 0 0 * C i 1 1 - C i 0 1 ^ 2) * x 1 + (C i 0 0 * C i 1 2 - C i 0 1 * C i 0 2) * x 2) ^ 2 + ((C i 0 0 * C i 1 1 - C i 0 1 ^ 2) * (C i 0 0 * C i 2 2 - C i 0 2 ^ 2) - (C i 0 0 * C i 1 2 - C i 0 1 * C i 0 2) ^ 2) * x 2 ^ 2 = C i 0 0 * (C i 0 0 * C i 1 1 - C i 0 1 ^ 2) * star x ⬝ᵥ Cm 3 i *ᵥ x
    simp [dotProduct, mulVec, Fin.sum_univ_three, Cm, a, b, c]; /-> ⊢ … = … * (x 0 * (C i 0 0 * x 0 + C i 0 1 * x 1 + C i 0 2 * x 2) + x 1 * (C i 0 1 * x 0 + C i 1 1 * x 1 + C i 1 2 * x 2) + x 2 * (C i 0 2 * x 0 + C i 1 2 * x 1 + C i 2 2 * x 2)) -/ ring
  exact ⟨a, b, c, p, p.submatrix (Fin.castLE_injective (by norm_num)), l, fun z => g.resolve_left (by omega)⟩
def Rm (t : ℕ) : Space := if t = 2 then RA else RB
lemma Rm_e (m) (k : Fin 3) : Rm (m%3) k = if k.1 = 2 then Rz m else 0 := by
  unfold Rm Rz; /-> ⊢ (if m % 3 = 2 then RA else RB).ofLp k = if ↑k = 2 then if m % 3 = 2 then -46e-3 else 0.554 else 0 -/ by_cases h : m%3 = 2 <;> fin_cases k <;> simp [h, RA, RB]
def w3 (t : ℕ) (a : Fin 3) := if t = 1 then wE a else wN a
def R3 (t : ℕ) := if t = 1 then 0 else Rm t
lemma w3_ok (t a) : ∃ i, w3 t a i = 1 := by unfold w3; split_ifs; /-> h✝ : t = 1  ⊢ ∃ i, wE a i = 1 -/ exacts [wE_ok a, wN_ok a]
def Pm : Fin 6 → Equiv.Perm (Fin 3) := ![1, Equiv.swap 0 2, Equiv.swap 0 1, Equiv.swap 0 2 * Equiv.swap 0 1, Equiv.swap 1 2, Equiv.swap 0 1 * Equiv.swap 0 2]
lemma pm_e : ∀ (p : Fin 6) (a : Fin 3), (Pm p a).1 = pm p a := by decide
lemma v0 : ((0:Fin 3):ℕ) = 0 := rfl
lemma v1 : ((1:Fin 3):ℕ) = 1 := rfl
lemma v2 : ((2:Fin 3):ℕ) = 2 := rfl
lemma OK.ps {j} (J : OK j) (p a b) : C j (pm p a) (pm p b) = C j (pm p b) (pm p a) :=
  J.p.1.apply ⟨pm p b, Nat.mod_lt _ (by norm_num)⟩ ⟨pm p a, Nat.mod_lt _ (by norm_num)⟩
lemma flat_e {i j} (I : OK i) (J : OK j) (p u v : ℕ) (z : ℝ) (h : u < 3) : (if bent i + bent j = 0 then z else z + (s i 0 u - s j 0 (pm p u)) * (s i 0 v - s j 0 (pm p v)) + (s i 1 u - s j 1 (pm p u)) * (s i 1 v - s j 1 (pm p v))) =
    z + (s i 0 u - s j 0 (pm p u)) * (s i 0 v - s j 0 (pm p v)) + (s i 1 u - s j 1 (pm p u)) * (s i 1 v - s j 1 (pm p v)) := by
  split_ifs with f
  --> f : bent i + bent j = 0
  --> ⊢ z = z + (s i 0 u - s j 0 (pm p u)) * (s i 0 v - s j 0 (pm p v)) + (s i 1 u - s j 1 (pm p u)) * (s i 1 v - s j 1 (pm p v))
  · simp [I.f (by omega) u h, J.f (by omega) (pm p u) (Nat.mod_lt _ (by norm_num))]
  --> f : ¬bent i + bent j = 0
  --> ⊢ z + (s i 0 u - s j 0 (pm p u)) * (s i 0 v - s j 0 (pm p v)) + (s i 1 u - s j 1 (pm p u)) * (s i 1 v - s j 1 (pm p v)) = z + (s i 0 u - s j 0 (pm p u)) * (s i 0 v - s j 0 (pm p v)) + (s i 1 u - s j 1 (pm p u)) * (s i 1 v - s j 1 (pm p v))
  · rfl
lemma adj3 (A : Mt 3) (x y : Fin 3 → ℝ) : x ⬝ᵥ A.adjugate *ᵥ y =
    (x 0*(A 1 1*A 2 2-A 1 2*A 2 1) + x 1*(A 1 2*A 2 0-A 1 0*A 2 2) + x 2*(A 1 0*A 2 1-A 1 1*A 2 0)) * y 0 +
    (x 0*(A 0 2*A 2 1-A 0 1*A 2 2) + x 1*(A 0 0*A 2 2-A 0 2*A 2 0) + x 2*(A 0 1*A 2 0-A 0 0*A 2 1)) * y 1 +
    (x 0*(A 0 1*A 1 2-A 0 2*A 1 1) + x 1*(A 0 2*A 1 0-A 0 0*A 1 2) + x 2*(A 0 0*A 1 1-A 0 1*A 1 0)) * y 2 := by
  simp [adjugate_fin_three, dotProduct, mulVec, Fin.sum_univ_three]; /-> ⊢ x 0 * ((A 1 1 * A 2 2 - A 1 2 * A 2 1) * y 0 + (-(A 0 1 * A 2 2) + A 0 2 * A 2 1) * y 1 + (A 0 1 * A 1 2 - A 0 2 * A 1 1) * y 2) + x 1 * ((-(A 1 0 * A 2 2) + A 1 2 * A 2 0) * y 0 + (A 0 0 * A 2 2 - A 0 2 * A 2 0) * y 1 + (-(A 0 0 * A 1 2) + A 0 2 * A 1 0) * y 2) + x 2 * ((A 1 0 * A 2 1 - A 1 1 * A 2 0) * y 0 + (-(A 0 0 * A 2 1) + A 0 1 * A 2 0) * y 1 + (A 0 0 * A 1 1 - A 0 1 * A 1 0) * y 2) = … -/ ring
lemma inv_e (A : Mt n) (x y) : x ⬝ᵥ A⁻¹ *ᵥ y = (x ⬝ᵥ A.adjugate *ᵥ y) / A.det := by simp [Matrix.inv_def, smul_mulVec, div_eq_inv_mul]
lemma w3_d (t) (a : Fin 3) (f : ℕ → ℝ) : w3 t a ⬝ᵥ (fun i => f i) = if t = 1 then f (if a.1 = 0 then 1 else 0) - f (if a.1 = 2 then 1 else 2) else f a := by
  by_cases h : t = 1 <;> fin_cases a <;> simp [h, w3, wE, wN, dotProduct, Fin.sum_univ_three, sub_eq_add_neg]
def Lb (i : ℕ) : Fin 3 := ⟨lab i % 3, Nat.mod_lt _ (by norm_num)⟩
end
section
open Numerics Matrix
variable {n : ℕ}
lemma fin_aux (f : ℕ) (a b c r : ℝ) (e : r = c) (h : f = 0 → a = 0 ∧ b = 0) : a^2+b^2+c^2 = if f = 0 then r*r else r*r+(0+a^2+b^2) := by grind
lemma ite_lt {p} [Decidable p] {a b : ℕ} (h : a < 3) (g : b < 3) : ite p a b < 3 := by split_ifs <;> assumption
lemma pm_lt (p u) : pm p u < 3 := Nat.mod_lt _ (by norm_num)
lemma OK.z {i x u} (I : OK i) (h : bent i = 0) (a : x < 2) (b : u < 3) : s i x u = 0 := by interval_cases x; /-> a : 0 < 2  ⊢ s i 0 u = 0 -/ exacts [(I.f h u b).1, (I.f h u b).2]
lemma sh_aux {p q} [Decidable p] [Decidable q] {a b c r : ℝ} (h : a = 0) (g : b = 0) (k : c = 0) (l : ¬q) : ite p (a-b) (ite q (c-r) c) = 0 := by simp [*]
lemma z_aux {a b c d x y z w : ℝ} (h : a = 0) (g : b = 0) (k : c = 0) (l : d = 0) : a - (x*b+y*c+z*d)/w = 0 := by simp [*]
lemma raw_ok {k i j} (T : TOK k) (I : OK i) (J : OK j) (m) (p : Fin 6) : raw k m i j p =
    if m < 5 then F5 k m (gg 3 i) (act (Pm p) (gg 3 j)) else if m < 8 then ∑ a, Pf (m-7) (w3 (m%3) a) (R3 (m%3)) (gg 3 i) (act (Pm p) (gg 3 j)) else Pf (m-7) (w3 (m%3) (Lb i)) (R3 (m%3)) (gg 3 i) (act (Pm p) (gg 3 j)) := by
  rw [gg, gg, Gs_act J.p]
  --> ⊢ raw k m i j ↑p = if m < 5 then ((F5 k m) (Gs (Cm 3 i) (sm 3 i))) (Gs (submatrix (Cm 3 j) ⇑(Pm p) ⇑(Pm p)) fun k => sm 3 j k ∘ ⇑(Pm p)) else if m < 8 then ∑ a, (… (Gs (Cm 3 i) (sm 3 i))) (Gs (submatrix (Cm 3 j) ⇑(Pm p) ⇑(Pm p)) fun k => sm 3 j k ∘ ⇑(Pm p)) else (… (Gs (Cm 3 i) (sm 3 i))) (Gs (submatrix (Cm 3 j) ⇑(Pm p) ⇑(Pm p)) fun k => sm 3 j k ∘ ⇑(Pm p))
  have P := pd_p J.p (Pm p)
  --> P : (submatrix (Cm 3 j) ⇑(Pm p) ⇑(Pm p)).PosDef
  unfold raw; extract_lets flat a b c d e f A B G D E F det dl z0 z1 z2 ex m0 m1 m2 m3 m4 m5 n0 heat pot
  --> flat : ℕ;  a b c d e f A B G D E F det : ℝ;  dl : ℕ → ℕ → ℝ;  z0 z1 z2 : ℝ;  ex : ℕ → ℕ → ℝ → ℝ → ℝ
  --> m0 m1 m2 m3 m4 m5 n0 : ℝ;  heat : ℝ → ℝ → ℝ;  pot : ℕ → ℝ
  --> ⊢ (if m = 3 then ov0 det n0 else if m < 5 then heat (m0 + m3 + m5) (a + d + f) else ov0 det n0 * if m < 8 then ∑ t ∈ range 3, pot t else pot (lab i)) = …
  have hS : Cm 3 i + (Cm 3 j).submatrix (Pm p) (Pm p) = !![a,b,c;b,d,e;c,e,f] := by
    ext x y; simp only [Matrix.add_apply, submatrix_apply, Cm, of_apply, pm_e]
    --> x y : Fin 3  ⊢ C i ↑x ↑y + C j (pm ↑p ↑x) (pm ↑p ↑y) = ![![a, b, c], ![b, d, e], ![c, e, f]] x y
    fin_cases x <;> fin_cases y <;> simp [a,b,c,d,e,f, I.a, I.b, I.c] <;> exact J.ps ..
  have hd : sm 3 i - (fun k => sm 3 j k ∘ Pm p) = fun (x u : Fin 3) => dl x u := by ext x u; /-> x u : Fin 3  ⊢ (sm 3 i - fun k => sm 3 j k ∘ ⇑(Pm p)) x u = dl ↑x ↑u -/ simp [sm, pm_e, dl]
  have hx u v x y (h : u < 3) : ex u v x y = x*y + dl 0 u*dl 0 v + dl 1 u*dl 1 v := flat_e I J p u v _ h
  have PS := hS ▸ I.p.add P
  --> PS : !![a, b, c; b, d, e; c, e, f].PosDef
  have dt (t : ℝ) : (!![a,b,c;b,d,e;c,e,f] + t • 1).det = det+t*(A+D+F+t*(a+d+f+t*Numerics.one)) := by simp [det_fin_three, det, A,B,G,D,F, Numerics.one]; /-> ⊢ (a + t) * (d + t) * (f + t) - (a + t) * e * e - b * b * (f + t) + b * e * c + c * b * e - c * (d + t) * c = a * (d * f - e * e) + b * (c * e - b * f) + c * (b * e - c * d) + t * (d * f - e * e + (a * f - c * c) + (a * d - b * b) + t * (a + d + f + t)) -/ ring
  have O t (h : t ≥ (0:ℝ)) : Ov (!![a,b,c;b,d,e;c,e,f] + t • 1) (fun x u => dl x u) = ov0 (det+t*(A+D+F+t*(a+d+f+t*Numerics.one))) (n0+t*((a+d+f)*(m0+m3+m5)-(a*m0+d*m3+f*m5+two*(b*m1+c*m2+e*m4))+t*(m0+m3+m5))) := by
    rw [Ov_e (pd_t PS h), dt]; congr 1
    --> ⊢ (∑ k, (fun u => dl ↑k ↑u) ⬝ᵥ adjugate … *ᵥ fun u => dl ↑k ↑u) = n0 + …
    simp only [adj3, Fin.sum_univ_three]
    simp [n0,m0,m1,m2,m3,m4,m5,hx,A,B,G,D,E,F,z0,z1,z2,two]; ring
  by_cases h5 : m < 5
  --> h5 : m < 5
  · rw [if_pos h5, if_pos h5]
    --> ⊢ (if m = 3 then ov0 det n0 else heat (m0 + m3 + m5) (a + d + f)) = …
    exact nodes_ok T h5 _ _ _ _ _ _ _ _ _ fun t h => ⟨dt t ▸ (pd_t PS h).det_pos, by rw [Gs_H I.p P _ _ h, hS, hd, O t h]⟩
  --> h5 : ¬m < 5
  have O := O 0 le_rfl
  --> O : (Ov (!![a, b, c; b, d, e; c, e, f] + 0 • 1) fun x u => dl ↑x ↑u) = ov0 (det + 0 * (A + D + F + 0 * (a + d + f + 0 * Numerics.one))) (n0 + 0 * (… + 0 * (m0 + m3 + m5)))
  have dt := dt 0
  --> dt : (!![a, b, c; b, d, e; c, e, f] + 0 • 1).det = det + 0 * (A + D + F + 0 * (a + d + f + 0 * Numerics.one))
  simp only [zero_smul, zero_mul, add_zero] at O dt
  --> O : (Ov !![a, b, c; b, d, e; c, e, f] fun x u => dl ↑x ↑u) = ov0 det n0
  --> dt : !![a, b, c; b, d, e; c, e, f].det = det
  suffices ∀ t : Fin 3, Pf (m-7) (w3 (m%3) t) (R3 (m%3)) (Gs (Cm 3 i) (sm 3 i)) (Gs ((Cm 3 j).submatrix (Pm p) (Pm p)) fun k => sm 3 j k ∘ Pm p) = ov0 det n0 * pot t by
    --> this : ∀ (t : Fin 3), ((Pf (m - 7) (w3 (m % 3) t) (R3 (m % 3))) (Gs (Cm 3 i) (sm 3 i))) (Gs (submatrix (Cm 3 j) ⇑(Pm p) ⇑(Pm p)) fun k => sm 3 j k ∘ ⇑(Pm p)) = ov0 det n0 * pot ↑t
    simp only [if_neg h5, if_neg (show m ≠ 3 by omega), this, sum_range, mul_ite, mul_sum, Lb, Nat.mod_eq_of_lt I.l]
  intro t
  --> t : Fin 3
  rw [Gs_P I.p P _ _ (w3_ok _ _), hS, hd, O, ← pv_e]; congr 1
  --> ⊢ pv m (sg (Cm 3 i) … (w3 (m % 3) t)) (∑ k, (mn (Cm 3 i) (submatrix (Cm 3 j) ⇑(Pm p) ⇑(Pm p)) (w3 (m % 3) t) (sm 3 i k) (sm 3 j k ∘ ⇑(Pm p)) - (R3 (m % 3)).ofLp k) ^ 2) = pot ↑t
  simp -zeta only [pot]; extract_lets u v ci cj sh c0 c1 c2 y0 y1 y2 r
  --> u v : ℕ;  ci cj sh : ℕ → ℝ;  c0 c1 c2 y0 y1 y2 r : ℝ
  --> ⊢ pv m … (∑ x, (mn (Cm 3 i) … (w3 (m % 3) t) (sm 3 i x) (sm 3 j x ∘ ⇑(Pm p)) - (R3 (m % 3)).ofLp x) ^ 2) = pv m ((y0 * cj 0 + y1 * cj 1 + y2 * cj 2) / det) (if flat = 0 then r * r else r * r + ∑ x ∈ range 2, (sh x - (y0 * dl x 0 + y1 * dl x 1 + y2 * dl x 2) / det) ^ 2)
  have hi x : (Cm 3 i *ᵥ w3 (m%3) t) x = ci x := (dotProduct_comm _ _).trans (w3_d _ t (C i x))
  have hj x : ((Cm 3 j).submatrix (Pm p) (Pm p) *ᵥ w3 (m%3) t) x = cj x := by
    simp only [mulVec, submatrix_apply, Cm, of_apply, pm_e]; /-> ⊢ (fun j_1 => C j (pm ↑p ↑x) (pm ↑p ↑j_1)) ⬝ᵥ w3 (m % 3) t = cj ↑x -/ exact (dotProduct_comm _ _).trans (w3_d _ t fun y => C j (pm p x) (pm p y))
  have hs x : w3 (m%3) t ⬝ᵥ sm 3 i x - R3 (m%3) x = sh x := by
    unfold sm; rw [w3_d]; by_cases h : m%3 = 1
    --> h : m % 3 = 1
    --> ⊢ (if m % 3 = 1 then s i (↑x) (if ↑t = 0 then 1 else 0) - s i (↑x) (if ↑t = 2 then 1 else 2) else s i ↑x ↑t) - (R3 (m % 3)).ofLp x = sh ↑x
    · simp only [h, R3, sh, if_true]; /-> ⊢ … - WithLp.ofLp 0 x = s i (↑x) u - s i (↑x) v -/ exact sub_zero _
    --> h : ¬m % 3 = 1
    --> ⊢ (if m % 3 = 1 then s i (↑x) (if ↑t = 0 then 1 else 0) - s i (↑x) (if ↑t = 2 then 1 else 2) else s i ↑x ↑t) - (R3 (m % 3)).ofLp x = sh ↑x
    · simp only [h, R3, sh, if_false, Rm_e]; /-> ⊢ (s i ↑x ↑t - if ↑x = 2 then Rz m else 0) = if ↑x = 2 then s i ↑x ↑t - Rz m else s i ↑x ↑t -/ split_ifs <;> simp
  have hy z : (Cm 3 i *ᵥ w3 (m%3) t) ⬝ᵥ !![a,b,c;b,d,e;c,e,f]⁻¹ *ᵥ z = (y0*z 0+y1*z 1+y2*z 2)/det := by
    rw [inv_e, dt, adj3]; congr 1; simp [hi,y0,y1,y2,c0,c1,c2,A,B,G,D,E,F]; ring
  congr 1
  --> ⊢ sg (Cm 3 i) (submatrix (Cm 3 j) ⇑(Pm p) ⇑(Pm p)) (w3 (m % 3) t) = (y0 * cj 0 + y1 * cj 1 + y2 * cj 2) / det
  · simp only [sg, hS, hy, hj, v0, v1, v2]
  --> ⊢ ∑ x, … = if flat = 0 then r * r else …
  have hd' x u : (sm 3 i x - sm 3 j x ∘ Pm p) u = dl x u := congrFun₂ hd x u
  simp only [mn, hS, hy, sub_right_comm _ _ (R3 _ _), hs, hd', Fin.sum_univ_three, v0, v1, v2, sum_range_succ, sum_range_zero]
  --> ⊢ (sh 0 - (y0 * dl 0 0 + y1 * dl 0 1 + y2 * dl 0 2) / det) ^ 2 + (sh 1 - (y0 * dl 1 0 + y1 * dl 1 1 + y2 * dl 1 2) / det) ^ 2 + (sh 2 - (y0 * dl 2 0 + y1 * dl 2 1 + y2 * dl 2 2) / det) ^ 2 = if flat = 0 then r * r else r * r + (0 + (sh 0 - (y0 * dl 0 0 + y1 * dl 0 1 + y2 * dl 0 2) / det) ^ 2 + (sh 1 - (y0 * dl 1 0 + y1 * dl 1 1 + y2 * dl 1 2) / det) ^ 2)
  refine fin_aux _ _ _ _ _ rfl fun h => ?_
  --> h : flat = 0  ⊢ sh 0 - … = 0 ∧ sh 1 - … = 0
  have Q (x) (hx : x < 2) : sh x - (y0*dl x 0+y1*dl x 1+y2*dl x 2)/det = 0 := by
    have h := Nat.add_eq_zero_iff.1 h
    --> h : bent i = 0 ∧ bent j = 0
    have hu : u < 3 := ite_lt (by omega) (by omega)
    have hv : v < 3 := ite_lt (by omega) (by omega)
    have d u (g : u < 3) : dl x u = 0 := sub_eq_zero.2 ((I.z h.1 hx g).trans (J.z h.2 hx (pm_lt p u)).symm)
    have : sh x = 0 := sh_aux (I.z h.1 hx hu) (I.z h.1 hx hv) (I.z h.1 hx t.2) (by omega)
    exact z_aux this (d 0 (by omega)) (d 1 (by omega)) (d 2 (by omega))
  exact ⟨Q 0 (by omega), Q 1 (by omega)⟩
end
section
open Numerics Matrix
variable {n : ℕ}
lemma k1_ok {k i j} (T : TOK k) (I : OK i) (J : OK j) (m) : k1 k m i j = if m < 5 then F5 k m (gg 1 i) (gg 1 j) else Pf (m-7) (wN 0) (Rm (m%3)) (gg 1 i) (gg 1 j) := by
  have P := I.q.add J.q
  --> P : (Cm 1 i + Cm 1 j).PosDef
  unfold k1 gg
  by_cases h : m < 5
  --> h : m < 5  ⊢ (long)
  · simp only [if_pos h]
    --> ⊢ (if m = 3 then ov0 (C i 0 0 + C j 0 0) (∑ x ∈ range 3, (s i x 0 - s j x 0) ^ 2) else nodes k m (C i 0 0 + C j 0 0) 1 0 0 (∑ x ∈ range 3, (s i x 0 - s j x 0) ^ 2) 0 0) = ((F5 k m) (Gs (Cm 1 i) (sm 1 i))) (Gs (Cm 1 j) (sm 1 j))
    refine nodes_ok T h _ _ _ _ _ _ _ _ _ fun t h => ⟨by simpa [Cm] using (pd_t P h).det_pos, ?_⟩
    --> t : ℝ;  h : t ≥ 0
    --> ⊢ ((Hm 0 t) (Gs (Cm 1 i) (sm 1 i))) (Gs (Cm 1 j) (sm 1 j)) = ov0 (C i 0 0 + C j 0 0 + t * (1 + t * (0 + t * 0))) (∑ x ∈ range 3, (s i x 0 - s j x 0) ^ 2 + t * (0 + t * 0))
    rw [Gs_H I.q J.q _ _ h, Ov_e (pd_t P h)]; /-> ⊢ ov0 (det (Cm 1 i + Cm 1 j + t • 1)) (∑ k, (sm 1 i - sm 1 j) k ⬝ᵥ adjugate (Cm 1 i + Cm 1 j + t • 1) *ᵥ (sm 1 i - sm 1 j) k) = … -/ simp [Cm, sm, dotProduct, sum_range, sq]
  --> h : ¬m < 5  ⊢ (long)
  simp only [if_neg h, if_neg (show m ≠ 3 by omega)]
  --> ⊢ ov0 (C i 0 0 + C j 0 0) (∑ x ∈ range 3, (s i x 0 - s j x 0) ^ 2) * pv m (C i 0 0 * C j 0 0 / (C i 0 0 + C j 0 0)) (∑ x ∈ range 3, (s i x 0 - C i 0 0 * (s i x 0 - s j x 0) / (C i 0 0 + C j 0 0) - if x = 2 then Rz m else 0) ^ 2) = ((Pf (m - 7) (wN 0) (Rm (m % 3))) (Gs (Cm 1 i) (sm 1 i))) (Gs (Cm 1 j) (sm 1 j))
  rw [Gs_P I.q J.q _ _ (wN_ok _), ← pv_e, Ov_e P]
  --> ⊢ … = ov0 (Cm 1 i + Cm 1 j).det (∑ k, (sm 1 i - sm 1 j) k ⬝ᵥ (Cm 1 i + Cm 1 j).adjugate *ᵥ (sm 1 i - sm 1 j) k) * pv m (sg (Cm 1 i) (Cm 1 j) (wN 0)) (∑ k, (mn (Cm 1 i) (Cm 1 j) (wN 0) (sm 1 i k) (sm 1 j k) - (Rm (m % 3)).ofLp k) ^ 2)
  simp only [sg, mn, inv_e, Rm_e, adjugate_subsingleton, one_mulVec]
  --> ⊢ … = ov0 (Cm 1 i + Cm 1 j).det (∑ x, (sm 1 i - sm 1 j) x ⬝ᵥ (sm 1 i - sm 1 j) x) * pv m (Cm 1 i *ᵥ wN 0 ⬝ᵥ Cm 1 j *ᵥ wN 0 / det (Cm 1 i + Cm 1 j)) (∑ x, (wN 0 ⬝ᵥ sm 1 i x - Cm 1 i *ᵥ wN 0 ⬝ᵥ (sm 1 i x - sm 1 j x) / det (Cm 1 i + Cm 1 j) - if ↑x = 2 then Rz m else 0) ^ 2)
  simp [Cm, sm, dotProduct, mulVec, wN, sum_range, sq]
def Yo {V} [AddCommGroup V] [Module ℝ V] (a : Equiv.Perm (Fin 3) → V) : V := (1/2:ℝ) • (a (Pm 0) + a (Pm 1) - a (Pm 2) - a (Pm 3))
lemma young {V} [AddCommGroup V] [Module ℝ V] (B : V →ₗ[ℝ] V →ₗ[ℝ] ℝ) (a b : Equiv.Perm (Fin 3) → V) (f : Equiv.Perm (Fin 3) → ℝ) (h : ∀ σ τ, B (a σ) (b (τ*σ)) = f τ) :
    f (Pm 0) + f (Pm 1) - 0.5*(f (Pm 2) + f (Pm 3) + f (Pm 4) + f (Pm 5)) = B (Yo a) (Yo b) := by
  have H (i j k : Fin 6) (e : Pm j = Pm k * Pm i := by decide) : B (a (Pm i)) (b (Pm j)) = f (Pm k) := by rw [e, h]
  simp only [Yo, map_smul, map_add, map_sub, LinearMap.add_apply, LinearMap.sub_apply, LinearMap.smul_apply, smul_eq_mul]
  rw [H 0 0 0, H 0 1 1, H 0 2 2, H 0 3 3, H 1 0 1, H 1 1 0, H 1 2 5, H 1 3 4, H 2 0 2, H 2 1 3, H 2 2 0, H 2 3 1, H 3 0 5, H 3 1 4, H 3 2 1, H 3 3 0]; /-> ⊢ … = 1 / 2 * (1 / 2 * (f (Pm 0) + f (Pm 1) - f (Pm 2) - f (Pm 5)) + 1 / 2 * (f (Pm 1) + f (Pm 0) - f (Pm 3) - f (Pm 4)) - 1 / 2 * (f (Pm 2) + f (Pm 5) - f (Pm 0) - f (Pm 1)) - 1 / 2 * (f (Pm 3) + f (Pm 4) - f (Pm 1) - f (Pm 0))) -/ ring
structure Sys (n : ℕ) where
  w : ℕ → Fin n → Fin n → ℝ
  R : ℕ → Space
  ok : ∀ t a, ∃ i, w t a i = 1
  F : ℕ → Sch n
  Fa : ℕ → Fin n → Sch n
  su : ∀ i, ∑ a, Fa i a = F i
def Sys.V (S : Sys n) (t : ℕ) : BF n := ∑ a, Vf (S.w t a) (S.R t)
def Sys.B (S : Sys n) (k m : ℕ) : BF n := if m < 5 then F5 k m else S.V (m%3)
def Sys.RR (S : Sys n) (t : ℕ) : (Fin n → Sch n) →ₗ[ℝ] (Fin n → Sch n) →ₗ[ℝ] ℝ := ∑ a, (Rf (S.w t a) (S.R t)).compl₁₂ (LinearMap.proj a) (LinearMap.proj a)
lemma Sys.RR_e (S : Sys n) (t u v) : S.RR t u v = ∑ a, Rf (S.w t a) (S.R t) (u a) (v a) := by simp [Sys.RR]
def Sys.Has (S : Sys n) (k : ℕ) := k < 18 ∧ ne k = n ∧ ∀ i < size, ∀ j < size, ∀ m, ker k m i j = if m < 8 then S.B k m (S.F i) (S.F j) else S.RR (m%3) (S.Fa i) (S.Fa j)
def Y1 : Sys 1 := ⟨fun _ => wN, Rm, fun _ => wN_ok, gg 1, fun i _ => gg 1 i, by simp⟩
def Y3 : Sys 3 := ⟨w3, R3, w3_ok, fun i => Yo fun σ => act σ (gg 3 i), fun i => Yo fun σ a => if σ a = Lb i then act σ (gg 3 i) else 0, fun i => by
  --> ⊢ ∑ a, Yo (fun σ a => if σ a = Lb i then (act σ) (gg 3 i) else 0) a = Yo fun σ => (act σ) (gg 3 i)
  simp only [Yo, Pi.smul_apply, Pi.add_apply, Pi.sub_apply, ← smul_sum, sum_sub_distrib, sum_add_distrib, ← Equiv.eq_symm_apply, sum_ite_eq', mem_univ, if_true]⟩
lemma tok (F : Facts) {k} (h : k < 18) : TOK k := ⟨(F.2.2.1 k h).1, fun j hj => ((F.2.2.1 k h).2.1 _ (by omega)).1⟩
lemma has1 (F : Facts) {k} (h : k < 14) : Y1.Has (4+k) := ⟨by omega, if_neg (by omega), fun i I j J m => by
  --> ⊢ Numerics.ker (4 + k) m i j = if m < 8 then ((Y1.B (4 + k) m) (Y1.F i)) (Y1.F j) else ((Y1.RR (m % 3)) (Y1.Fa i)) (Y1.Fa j)
  rw [Numerics.ker, if_neg (by omega), k1_ok (tok F (by omega)) (ok F I) (ok F J), Sys.B, Pf, Sys.RR_e]
  --> ⊢ (if m < 5 then ((F5 (4 + k) m) (gg 1 i)) (gg 1 j) else ((if m - 7 = 0 then Vf (wN 0) (Rm (m % 3)) else Rf (wN 0) (Rm (m % 3))) (gg 1 i)) (gg 1 j)) = if m < 8 then ((if m < 5 then F5 (4 + k) m else Y1.V (m % 3)) (Y1.F i)) (Y1.F j) else ∑ a, ((Rf (Y1.w (m % 3) a) (Y1.R (m % 3))) (Y1.Fa i a)) (Y1.Fa j a)
  split_ifs <;> first | omega | simp [Y1, Sys.V]⟩
lemma rr3 (σ : Equiv.Perm (Fin 3)) (t a) (x : XX 3) : rr (w3 t a) (R3 t) (x ∘ σ) = rr (w3 t (σ a)) (R3 t) x := by
  unfold w3 R3; /-> ⊢ rr (if t = 1 then wE a else wN a) (if t = 1 then 0 else Rm t) (x ∘ ⇑σ) = rr (if t = 1 then wE (σ a) else wN (σ a)) (if t = 1 then 0 else Rm t) x -/ split_ifs <;> simp [rr_Ep, rr_N]
lemma has3 (F : Facts) {k} (h : k < 4) : Y3.Has k := ⟨by omega, if_pos h, fun i I j J m => by
  --> ⊢ Numerics.ker k m i j = if m < 8 then ((Y3.B k m) (Y3.F i)) (Y3.F j) else ((Y3.RR (m % 3)) (Y3.Fa i)) (Y3.Fa j)
  have I := ok F I; have J := ok F J
  --> I : OK i;  J : OK j
  have R := raw_ok (tok F (k := k) (by omega)) I J m
  --> R : ∀ (p : Fin 6), raw k m i j ↑p = if m < 5 then ((F5 k m) (gg 3 i)) ((act (Pm p)) (gg 3 j)) else if m < 8 then ∑ a, ((Pf (m - 7) (w3 (m % 3) a) (R3 (m % 3))) (gg 3 i)) ((act (Pm p)) (gg 3 j)) else ((Pf (m - 7) (w3 (m % 3) (Lb i)) (R3 (m % 3))) (gg 3 i)) ((act (Pm p)) (gg 3 j))
  have K (f : Equiv.Perm (Fin 3) → ℝ) (e : ∀ p : Fin 6, (if m < 8 ∨ pm p (lab i) = lab j then raw k m i j p else 0) = f (Pm p)) :
    k3 k m i j = f (Pm 0) + f (Pm 1) - 0.5*(f (Pm 2) + f (Pm 3) + f (Pm 4) + f (Pm 5)) := by simp only [← e]; /-> ⊢ k3 k m i j = ((if m < 8 ∨ pm (↑0) (lab i) = lab j then raw k m i j ↑0 else 0) + if m < 8 ∨ pm (↑1) (lab i) = lab j then raw k m i j ↑1 else 0) - 0.5 * ((((if m < 8 ∨ pm (↑2) (lab i) = lab j then raw k m i j ↑2 else 0) + if m < 8 ∨ pm (↑3) (lab i) = lab j then raw k m i j ↑3 else 0) + if m < 8 ∨ pm (↑4) (lab i) = lab j then raw k m i j ↑4 else 0) + if m < 8 ∨ pm (↑5) (lab i) = lab j then raw k m i j ↑5 else 0) -/ rfl
  rw [Numerics.ker, if_pos h]
  --> ⊢ k3 k m i j = if m < 8 then ((Y3.B k m) (Y3.F i)) (Y3.F j) else ((Y3.RR (m % 3)) (Y3.Fa i)) (Y3.Fa j)
  split_ifs with h8
  --> h8 : m < 8  ⊢ k3 k m i j = ((Y3.B k m) (Y3.F i)) (Y3.F j)
  · refine (K (fun σ => Y3.B k m (gg 3 i) (act σ (gg 3 j))) fun p => ?_).trans (young (Y3.B k m) (fun σ => act σ (gg 3 i)) (fun σ => act σ (gg 3 j)) (fun σ => Y3.B k m (gg 3 i) (act σ (gg 3 j))) fun σ τ => ?_)
    --> p : Fin 6
    --> ⊢ (if m < 8 ∨ pm (↑p) (lab i) = lab j then raw k m i j ↑p else 0) = ((Y3.B k m) (gg 3 i)) ((act (Pm p)) (gg 3 j))
    · simp only [h8, true_or, if_true, R, Sys.B]; /-> ⊢ (if m < 5 then ((F5 k m) (gg 3 i)) ((act (Pm p)) (gg 3 j)) else ∑ a, ((Pf (m - 7) (w3 (m % 3) a) (R3 (m % 3))) (gg 3 i)) ((act (Pm p)) (gg 3 j))) = ((if m < 5 then F5 k m else Y3.V (m % 3)) (gg 3 i)) ((act (Pm p)) (gg 3 j)) -/ split_ifs <;> simp [Sys.V, Y3, Pf, show m-7 = 0 by omega]
    --> σ τ : Equiv.Perm (Fin 3)
    --> ⊢ ((Y3.B k m) ((act σ) (gg 3 i))) ((act (τ * σ)) (gg 3 j)) = ((Y3.B k m) (gg 3 i)) ((act τ) (gg 3 j))
    rw [← act_act, Sys.B]; split_ifs with h5
    --> h5 : m < 5
    --> ⊢ ((F5 k m) ((act σ) (gg 3 i))) ((act σ) ((act τ) (gg 3 j))) = ((F5 k m) (gg 3 i)) ((act τ) (gg 3 j))
    · interval_cases m <;> simp [F5, Hm_act, ip_act, Kin_Hm]
    --> h5 : ¬m < 5
    --> ⊢ ((Y3.V (m % 3)) ((act σ) (gg 3 i))) ((act σ) ((act τ) (gg 3 j))) = ((Y3.V (m % 3)) (gg 3 i)) ((act τ) (gg 3 j))
    simp only [Sys.V, LinearMap.sum_apply]
    --> ⊢ ∑ d, ((Vf (Y3.w (m % 3) d) (Y3.R (m % 3))) ((act σ) (gg 3 i))) ((act σ) ((act τ) (gg 3 j))) = ∑ d, ((Vf (Y3.w (m % 3) d) (Y3.R (m % 3))) (gg 3 i)) ((act τ) (gg 3 j))
    exact Fintype.sum_equiv σ _ _ fun a => wf_act (adm_v (w3_ok _ _) _) (adm_v (w3_ok _ _) _) σ (by simp [Y3, rr3]) _ _
  --> h8 : ¬m < 8  ⊢ k3 k m i j = ((Y3.RR (m % 3)) (Y3.Fa i)) (Y3.Fa j)
  let f (σ : Equiv.Perm (Fin 3)) := if σ (Lb i) = Lb j then Rf (w3 (m%3) (Lb i)) (R3 (m%3)) (gg 3 i) (act σ (gg 3 j)) else 0
  refine (K f fun p => ?_).trans (young (Y3.RR (m%3)) (fun σ a => if σ a = Lb i then act σ (gg 3 i) else 0) (fun σ a => if σ a = Lb j then act σ (gg 3 j) else 0) f fun σ τ => ?_)
  --> p : Fin 6  ⊢ (if m < 8 ∨ pm (↑p) (lab i) = lab j then raw k m i j ↑p else 0) = f (Pm p)
  · simp only [f, Fin.ext_iff, pm_e, R]
    --> ⊢ (if m < 8 ∨ pm (↑p) (lab i) = lab j then if m < 5 then ((F5 k m) (gg 3 i)) ((act (Pm p)) (gg 3 j)) else if m < 8 then ∑ a, ((Pf (m - 7) (w3 (m % 3) a) (R3 (m % 3))) (gg 3 i)) ((act (Pm p)) (gg 3 j)) else ((Pf (m - 7) (w3 (m % 3) (Lb i)) (R3 (m % 3))) (gg 3 i)) ((act (Pm p)) (gg 3 j)) else 0) = if pm ↑p ↑(Lb i) = ↑(Lb j) then ((Rf (w3 (m % 3) (Lb i)) (R3 (m % 3))) (gg 3 i)) ((act (Pm p)) (gg 3 j)) else 0
    simp [h8, Lb, Nat.mod_eq_of_lt I.l, Nat.mod_eq_of_lt J.l, Pf, show m-7 ≠ 0 by omega, show ¬m < 5 by omega]
  --> σ τ : Equiv.Perm (Fin 3)
  --> ⊢ (((Y3.RR (m % 3)) fun a => if σ a = Lb i then (act σ) (gg 3 i) else 0) fun a => if (τ * σ) a = Lb j then (act (τ * σ)) (gg 3 j) else 0) = f τ
  obtain ⟨a, ha⟩ := σ.surjective (Lb i)
  --> a : Fin 3;  ha : σ a = Lb i
  rw [Sys.RR_e, sum_eq_single a (by simp +contextual [← ha]) (by simp)]
  --> ⊢ ((Rf (Y3.w (m % 3) a) (Y3.R (m % 3))) (if σ a = Lb i then (act σ) (gg 3 i) else 0)) (if (τ * σ) a = Lb j then (act (τ * σ)) (gg 3 j) else 0) = f τ
  simp only [f, ← ha, if_true, ← act_act]
  --> ⊢ (… ((act σ) (gg 3 i))) (if (τ * σ) a = Lb j then (act σ) ((act τ) (gg 3 j)) else 0) = if τ (σ a) = Lb j then ((Rf (w3 (m % 3) (σ a)) (R3 (m % 3))) (gg 3 i)) ((act τ) (gg 3 j)) else 0
  by_cases z : (τ*σ) a = Lb j
  --> z : (τ * σ) a = Lb j
  · rw [if_pos z, if_pos (show τ (σ a) = Lb j from z)]; /-> ⊢ … ((act σ) ((act τ) (gg 3 j))) = … -/ exact wf_act (adm_r _ _) (adm_r _ _) σ (rr3 σ _ _) _ _
  --> z : ¬(τ * σ) a = Lb j
  · rw [if_neg z, if_neg (show ¬τ (σ a) = Lb j from z), map_zero]⟩
section
variable {V : Type} [AddCommGroup V] [Module ℝ V]
def lc (f : ℕ → V) (a b : ℕ) : V := ∑ i ∈ range (b-a), co (a+i) • f (a+i)
variable {B : V →ₗ[ℝ] V →ₗ[ℝ] ℝ} {f : ℕ → V} {k m a b c d : ℕ}
lemma lc_add (h : a ≤ b) (g : b ≤ c) : lc f a b + lc f b c = lc f a c := by
  simp only [lc, ← sum_Ico_eq_sum_range (fun i => co i • f i)]; /-> ⊢ ∑ k ∈ Ico a b, co k • f k + ∑ k ∈ Ico b c, co k • f k = ∑ k ∈ Ico a c, co k • f k -/ exact sum_Ico_consecutive _ h g
lemma bil_e (h : ∀ i < size, ∀ j < size, ker k m i j = B (f i) (f j)) (hb : b ≤ size) (hd : d ≤ size) : bil k m a b c d = B (lc f a b) (lc f c d) := by
  rw [lc, LinearMap.map_sum₂]; refine sum_congr rfl fun i hi => ?_
  --> i : ℕ;  hi : i ∈ range (b - a)
  --> ⊢ co (a + i) * ∑ j ∈ range (d - c), co (c + j) * Numerics.ker k m (a + i) (c + j) = (B (co (a + i) • f (a + i))) (lc f c d)
  rw [LinearMap.map_smul₂, lc, map_sum]; congr 1; refine sum_congr rfl fun j hj => ?_
  --> j : ℕ;  hj : j ∈ range (d - c)
  --> ⊢ co (c + j) * Numerics.ker k m (a + i) (c + j) = (B (f (a + i))) (co (c + j) • f (c + j))
  rw [mem_range] at *; rw [h _ (by omega) _ (by omega)]; /-> hi : i < b - a;  hj : j < d - c  ⊢ co (c + j) * (B (f (a + i))) (f (c + j)) = (B (f (a + i))) (co (c + j) • f (c + j)) -/ simp
lemma qua_e (h : ∀ i < size, ∀ j < size, ker k m i j = B (f i) (f j)) (sy : ∀ u v, B u v = B v u) (hb : b ≤ size) : qua k m a b = B (lc f a b) (lc f a b) := by
  unfold qua lc
  --> ⊢ ∑ i ∈ range (b - a), co (a + i) * (co (a + i) * Numerics.ker k m (a + i) (a + i) + 2 * ∑ j ∈ range i, co (a + j) * Numerics.ker k m (a + i) (a + j)) = (B (∑ i ∈ range (b - a), co (a + i) • f (a + i))) (∑ i ∈ range (b - a), co (a + i) • f (a + i))
  have : ∀ i < b-a, a+i < size := by omega
  generalize b-a = N at *
  --> N : ℕ;  this : ∀ i < N, a + i < size
  --> ⊢ ∑ i ∈ range N, … = (B (∑ i ∈ range N, co (a + i) • f (a + i))) (∑ i ∈ range N, co (a + i) • f (a + i))
  induction N with
  --> this : ∀ i < 0, a + i < size
  --> ⊢ ∑ i ∈ range 0, … = (B (∑ i ∈ range 0, co (a + i) • f (a + i))) (∑ i ∈ range 0, co (a + i) • f (a + i))
  | zero => simp
  | succ N ih =>
    --> ih : (∀ i < N, a + i < size) → ∑ i ∈ range N, co (a + i) * (co (a + i) * Numerics.ker k m (a + i) (a + i) + 2 * ∑ j ∈ range i, co (a + j) * Numerics.ker k m (a + i) (a + j)) = (B (∑ i ∈ range N, co (a + i) • f (a + i))) (∑ i ∈ range N, co (a + i) • f (a + i))
    --> this : ∀ i < N + 1, a + i < size
    --> ⊢ ∑ i ∈ range (N + 1), … = (B (∑ i ∈ range (N + 1), co (a + i) • f (a + i))) (∑ i ∈ range (N + 1), co (a + i) • f (a + i))
    have l := this N (by omega)
    --> l : a + N < size
    have e : ∑ j ∈ range N, co (a+j) * ker k m (a+N) (a+j) = B (f (a+N)) (∑ i ∈ range N, co (a+i) • f (a+i)) := by
      rw [map_sum]; /-> ⊢ … = ∑ x ∈ range N, (B (f (a + N))) (co (a + x) • f (a + x)) -/ exact sum_congr rfl fun j hj => by rw [h _ l _ (by simp at hj; omega)]; /-> j : ℕ;  hj : j ∈ range N  ⊢ co (a + j) * (B (f (a + N))) (f (a + j)) = (B (f (a + N))) (co (a + j) • f (a + j)) -/ simp
    rw [sum_range_succ, sum_range_succ, ih (by grind), e, h _ l _ l]
    --> ⊢ (B (∑ i ∈ range N, co (a + i) • f (a + i))) (∑ i ∈ range N, co (a + i) • f (a + i)) + co (a + N) * (co (a + N) * (B (f (a + N))) (f (a + N)) + 2 * (B (f (a + N))) (∑ i ∈ range N, co (a + i) • f (a + i))) = (B (∑ x ∈ range N, co (a + x) • f (a + x) + co (a + N) • f (a + N))) (∑ x ∈ range N, co (a + x) • f (a + x) + co (a + N) • f (a + N))
    generalize ∑ i ∈ range N, co (a+i) • f (a+i) = u
    --> u : V
    --> ⊢ (B u) u + co (a + N) * (… + 2 * (B (f (a + N))) u) = (B (u + co (a + N) • f (a + N))) (u + co (a + N) • f (a + N))
    simp [sy u]; /-> ⊢ … = (B u) u + co (a + N) * (B (f (a + N))) u + co (a + N) * ((B (f (a + N))) u + co (a + N) * (B (f (a + N))) (f (a + N))) -/ ring
end
lemma M_def : ∀ k l m, M k l m = MT (90*max k l+5*min k l+m+1) := fun k l m => congrFun₃ (show M = fun k l m => MT (90*max k l+5*min k l+m+1) by delta M; rfl) k l m
lemma MT_e (i k l m) (a : i/90 = k) (b : i/5%18 = l) (c : i%5 = m) : MT (i+1) = mat k l (m+3) := by
  rw [MT, if_neg (by omega), zero_mul, zero_add, Nat.add_sub_cancel, a, b, c]
namespace Sys
variable {S : Sys n} {k l : ℕ}
def ψ (S : Sys n) (k : ℕ) := lc S.F (off k 0) (off k 1)
lemma V_symm (t u v) : S.V t u v = S.V t v u := by simp only [V, LinearMap.sum_apply]; /-> ⊢ ∑ d, ((Vf (S.w t d) (S.R t)) u) v = ∑ d, ((Vf (S.w t d) (S.R t)) v) u -/ exact sum_congr rfl fun _ _ => wf_symm ..
lemma V_pos (t u) : 0 ≤ S.V t u u := by simp only [V, LinearMap.sum_apply]; /-> ⊢ 0 ≤ ∑ d, ((Vf (S.w t d) (S.R t)) u) u -/ exact sum_nonneg fun _ _ => wf_pos (fun _ => inv_nonneg.2 (rr_0 ..)) _
lemma B_symm (m u v) : S.B k m u v = S.B k m v u := by
  unfold B; split_ifs
  --> h✝ : m < 5  ⊢ ((F5 k m) u) v = ((F5 k m) v) u
  · interval_cases m <;> simp [F5, Hm_symm _ _ u v, ip_symm u v, Kin_symm u v]
  --> h✝ : ¬m < 5  ⊢ ((S.V (m % 3)) u) v = ((S.V (m % 3)) v) u
  · exact V_symm ..
lemma Has.ke (h : S.Has k) (m) (l : m < 8) : ∀ i < size, ∀ j < size, ker k m i j = S.B k m (S.F i) (S.F j) := fun i I j J => by rw [h.2.2 i I j J, if_pos l]
lemma M_e (F : Facts) (h : S.Has k) (g : S.Has l) (m) (hm : m < 5) (cl : min (k/2) 2 = min (l/2) 2 := by omega) : M k l m = S.B 0 (m+3) (S.ψ k) (S.ψ l) := by
  wlog o : l ≤ k
  --> this : ∀ {n : ℕ} {S : Sys n} {k l : ℕ}, Facts → S.Has k → S.Has l → ∀ m < 5, min (k / 2) 2 = min (l / 2) 2 → l ≤ k → M k l m = ((S.B 0 (m + 3)) (S.ψ k)) (S.ψ l)
  --> o : ¬l ≤ k
  · rw [B_symm, ← this F g h m hm cl.symm (by omega), M_def, M_def, max_comm, min_comm]
  --> S✝ : Sys n✝;  o : l ≤ k
  have := g.1
  --> this : l < 18
  rw [M_def, max_eq_left o, min_eq_right o, MT_e _ k l m (by omega) (by omega) (by omega), show S.B 0 (m+3) = S.B k (m+3) by interval_cases m <;> simp [B, F5]]
  --> ⊢ mat k l (m + 3) = ((S.B k (m + 3)) (S.ψ k)) (S.ψ l)
  have a := (F.2.1 k h.1 0 (by omega)).2
  --> a : off k (0 + 1) ≤ size
  rcases o.eq_or_lt with rfl | o
  --> h : S.Has l;  cl : min (l / 2) 2 = min (l / 2) 2;  o : l ≤ l;  a : off l (0 + 1) ≤ size
  --> ⊢ mat l l (m + 3) = ((S.B l (m + 3)) (S.ψ l)) (S.ψ l)
  · rw [mat, if_pos rfl]; /-> ⊢ qua l (m + 3) (off l 0) (off l 1) = ((S.B l (m + 3)) (S.ψ l)) (S.ψ l) -/ exact qua_e (h.ke _ (by omega)) (B_symm _) a
  --> o : l < k
  · rw [mat, if_neg o.ne', if_pos ⟨o, cl⟩]; /-> ⊢ bil k (m + 3) (off k 0) (off k 1) (off l 0) (off l 1) = ((S.B k (m + 3)) (S.ψ k)) (S.ψ l) -/ exact bil_e (h.ke _ (by omega)) a (F.2.1 l g.1 0 (by omega)).2
def Q (S : Sys n) (k : ℕ) (e : ℝ) : BF n := mu k • Kin - e • ip + (Z k 0 • S.V 2 + Z k 1 • S.V 0 + Z k 2 • S.V 1)
lemma Q_e (e u v) : S.Q k e u v = mu k * Kin u v - e * ip u v + (Z k 0 * S.V 2 u v + Z k 1 * S.V 0 u v + Z k 2 * S.V 1 u v) := rfl
lemma Q_symm (e u v) : S.Q k e u v = S.Q k e v u := by simp only [Q_e, Kin_symm u, ip_symm u, V_symm _ u]
lemma H_e (F : Facts) (h : S.Has k) (g : S.Has l) (e) (cl : min (k/2) 2 = min (l/2) 2 := by omega) : H k l e = S.Q k e (S.ψ k) (S.ψ l) := by
  simp [H, sum_range_succ, fun m hm => M_e F h g m hm cl, Q_e, B, F5]
def Bu (S : Sys n) (k : ℕ) (v : Sch n) := th k * Kin v v + cz k * ip v v + (eta k 0 * S.V 2 v v + eta k 1 * S.V 0 v v + eta k 2 * S.V 1 v v)
lemma Bu_pos (F : Facts) (h : k < 18) (v) : 0 ≤ S.Bu k v := by
  obtain ⟨_, _, a, b, c, _⟩ := F.2.2.1 k h
  --> left✝¹ : tt k 0 = 0;  left✝ : ∀ j < nn k + 1, 0 ≤ tt k j ∧ 0 ≤ ww k j;  a : 0 ≤ th k;  b : 0 ≤ cz k
  --> c : ∀ t < 3, 0 < eta k t
  --> right✝ : 1 ≤ (2 * th k * gr 6000 + cz k) * ww k 0 ∧ ∀ i < 6000, 1 ≤ (2 * th k * gr i + cz k) * ∑ j ∈ range (nn k + 1), ww k j * rexp (-tt k j * gr (i + 1))
  have p t h s := mul_nonneg (c t h).le (S.V_pos s v)
  --> p : ∀ t < 3, ∀ (s : ℕ), 0 ≤ eta k t * ((S.V s) v) v
  exact add_nonneg (add_nonneg (mul_nonneg a (Kin_pos v)) (mul_nonneg b (ip_pos v))) (add_nonneg (add_nonneg (p 0 (by omega) _) (p 1 (by omega) _)) (p 2 (by omega) _))
lemma resid (F : Facts) (h : S.Has k) (a : ℝ) (v) : -2*a*S.Q k (En k) (S.ψ k) v ≤ S.Bu k v + a^2 * RT (k+1) := by
  obtain ⟨t0, tw, th0, c0, e0, g1, g2⟩ := F.2.2.1 k h.1
  --> t0 : tt k 0 = 0;  tw : ∀ j < nn k + 1, 0 ≤ tt k j ∧ 0 ≤ ww k j;  th0 : 0 ≤ th k;  c0 : 0 ≤ cz k
  --> e0 : ∀ t < 3, 0 < eta k t;  g1 : 1 ≤ (2 * th k * gr 6000 + cz k) * ww k 0
  --> g2 : ∀ i < 6000, 1 ≤ (2 * th k * gr i + cz k) * ∑ j ∈ range (nn k + 1), ww k j * rexp (-tt k j * gr (i + 1))
  have o := F.2.1 k h.1
  --> o : ∀ b < 4, off k b ≤ off k (b + 1) ∧ off k (b + 1) ≤ size
  have o1 := (o 0 (by omega)).2; have o4 := (o 3 (by omega)).2
  --> o1 : off k (0 + 1) ≤ size;  o4 : off k (3 + 1) ≤ size
  have A := res_s (range (nn k+1)) (ww k) (tt k) (th k) (cz k) (mu k) (En k) th0 c0 (fun x hx => by
    --> x : ℝ;  hx : x ≥ 0
    --> ⊢ 1 ≤ (2 * th k * x + cz k) * ∑ j ∈ range (nn k + 1), ww k j * rexp (-|tt k j| * x)
    have p j (hj : j ∈ range (nn k+1)) := mul_nonneg (tw j (mem_range.1 hj)).2 (exp_nonneg (-|tt k j| * x))
    --> p : ∀ j ∈ range (nn k + 1), 0 ≤ ww k j * rexp (-|tt k j| * x)
    by_contra c
    --> c : ¬1 ≤ (2 * th k * x + cz k) * ∑ j ∈ range (nn k + 1), ww k j * rexp (-|tt k j| * x)  ⊢ False
    have : ∀ i ≤ 6000, gr i ≤ x := by
      intro i; induction i with
      --> ⊢ 0 ≤ 6000 → gr 0 ≤ x
      | zero => simpa [gr]
      | succ i ih =>
        --> i : ℕ;  ih : i ≤ 6000 → gr i ≤ x  ⊢ i + 1 ≤ 6000 → gr (i + 1) ≤ x
        refine fun l => le_of_not_ge fun z => c ((g2 i l).trans (mul_le_mul (by grw [ih (by omega)]) (sum_le_sum fun j hj => ?_) (sum_nonneg fun j hj => mul_nonneg (tw j (mem_range.1 hj)).2 (exp_nonneg _)) (by positivity)))
        --> l : i + 1 ≤ 6000;  z : x ≤ gr (i + 1);  j : ℕ;  hj : j ∈ range (nn k + 1)
        --> ⊢ ww k j * rexp (-tt k j * gr (i + 1)) ≤ ww k j * rexp (-|tt k j| * x)
        obtain ⟨a, b⟩ := tw j (mem_range.1 hj)
        --> a : 0 ≤ tt k j;  b : 0 ≤ ww k j
        rw [abs_of_nonneg a, neg_mul, neg_mul]; /-> ⊢ ww k j * rexp (-(tt k j * gr (i + 1))) ≤ ww k j * rexp (-(tt k j * x)) -/ gcongr
    exact c (g1.trans (mul_le_mul (by grw [this _ le_rfl]) (by simpa [t0] using single_le_sum p (a := 0) (by simp)) (tw 0 (by omega)).2 (by positivity)))) (S.ψ k) (lc S.F (off k 1) (off k 4)) v a
  have E t (ht : t < 3) : -2*a*(Z k t * S.V ((t+8)%3) (S.ψ k) v - ip (lc S.F (off k (t+1)) (off k (t+2))) v) ≤ eta k t * S.V ((t+8)%3) v v +
      a^2/eta k t * (Z k t^2 * M k k (t+2) - 2*Z k t*ipx k t + qua k (t+8) (off k (t+1)) (off k (t+2))) := by
    have o2 := (o (t+1) (by omega)).2
    --> o2 : off k (t + 1 + 1) ≤ size
    have s x y : lc S.F x y = ∑ a, lc S.Fa x y a := by simp only [lc, Finset.sum_apply, Pi.smul_apply, ← S.su, smul_sum]; /-> ⊢ ∑ x_1 ∈ range (y - x), ∑ x_2, co (x + x_1) • S.Fa (x + x_1) x_2 = ∑ a, ∑ x_1 ∈ range (y - x), co (x + x_1) • S.Fa (x + x_1) a -/ exact sum_comm
    rw [M_e F h h _ (by omega), ipx, bil_e (h.ke 3 (by omega)) o1 o2, qua_e (B := S.RR ((t+8)%3)) (f := S.Fa) (fun i I j J => by rw [h.2.2 i I j J, if_neg (by omega)])
      (fun u v => by simp only [RR_e]; exact sum_congr rfl fun _ _ => wf_symm ..) o2, show S.B k 3 = ip from rfl, B, if_neg (by omega), show (t+2+3)%3 = (t+8)%3 by omega, ← ψ, s, RR_e]
    --> ⊢ -2 * a * (… - (ip (∑ a, lc S.Fa (off k (t + 1)) (off k (t + 2)) a)) v) ≤ eta k t * ((S.V ((t + 8) % 3)) v) v + a ^ 2 / eta k t * (Z k t ^ 2 * ((S.V ((t + 8) % 3)) (S.ψ k)) (S.ψ k) - 2 * Z k t * (ip (S.ψ k)) (∑ a, lc S.Fa (off k (t + 1)) (off k (t + 2)) a) + ∑ a, ((Rf (S.w ((t + 8) % 3) a) (S.R ((t + 8) % 3))) (lc S.Fa (off k (t + 1)) (off k (t + 1 + 1)) a)) (lc S.Fa (off k (t + 1)) (off k (t + 1 + 1)) a))
    simp only [V, map_sum, LinearMap.sum_apply, mul_sum, ← sum_sub_distrib, ← sum_add_distrib]
    exact sum_le_sum fun b _ => res_v (S.ok _ _) _ _ (e0 t ht) ..
  have X : ip (lc S.F (off k 1) (off k 4)) v = ip (lc S.F (off k 1) (off k 2)) v + ip (lc S.F (off k 2) (off k 3)) v + ip (lc S.F (off k 3) (off k 4)) v := by
    have a := (o 1 (by omega)).1; have b := (o 2 (by omega)).1
    --> E : ∀ t < 3, -2 * a✝ * … ≤ eta k t * ((S.V ((t + 8) % 3)) v) v + a✝ ^ 2 / eta k t * …
    --> a : off k 1 ≤ off k (1 + 1);  b : off k 2 ≤ off k (2 + 1)
    rw [← lc_add (a.trans b) (o 3 (by omega)).1, ← lc_add a b]; /-> ⊢ (ip (lc S.F (off k 1) (off k (1 + 1)) + lc S.F (off k (1 + 1)) (off k (2 + 1)) + lc S.F (off k (2 + 1)) (off k (3 + 1)))) v = … -/ simp
  rw [RT, if_neg (by omega), Nat.add_sub_cancel, res, qua_e (h.ke 0 (by omega)) (B_symm _) o4, qua_e (h.ke 2 (by omega)) (B_symm _) o1, bil_e (h.ke 1 (by omega)) o1 o4, ← ψ]
  --> ⊢ -2 * a * ((S.Q k (En k)) (S.ψ k)) v ≤ S.Bu k v + a ^ 2 * (0 * RT k + (((S.B k 0) (lc S.F (off k 1) (off k (3 + 1)))) (lc S.F (off k 1) (off k (3 + 1))) + 2 * ((S.B k 1) (S.ψ k)) (lc S.F (off k 1) (off k (3 + 1))) + ((S.B k 2) (S.ψ k)) (S.ψ k) + ∑ t ∈ range 3, (Z k t ^ 2 * M k k (t + 2) - 2 * Z k t * ipx k t + qua k (t + 8) (off k (t + 1)) (off k (t + 2))) / eta k t))
  have E0 := E 0 (by omega); have E1 := E 1 (by omega); have E2 := E 2 (by omega)
  --> E0 : -2 * a * (Z k 0 * ((S.V ((0 + 8) % 3)) (S.ψ k)) v - (ip (lc S.F (off k (0 + 1)) (off k (0 + 2)))) v) ≤ eta k 0 * ((S.V ((0 + 8) % 3)) v) v + a ^ 2 / eta k 0 * (Z k 0 ^ 2 * M k k (0 + 2) - 2 * Z k 0 * ipx k 0 + qua k (0 + 8) (off k (0 + 1)) (off k (0 + 2)))
  --> E1 : -2 * a * (Z k 1 * ((S.V ((1 + 8) % 3)) (S.ψ k)) v - (ip (lc S.F (off k (1 + 1)) (off k (1 + 2)))) v) ≤ eta k 1 * ((S.V ((1 + 8) % 3)) v) v + a ^ 2 / eta k 1 * (Z k 1 ^ 2 * M k k (1 + 2) - 2 * Z k 1 * ipx k 1 + qua k (1 + 8) (off k (1 + 1)) (off k (1 + 2)))
  --> E2 : -2 * a * (Z k 2 * ((S.V ((2 + 8) % 3)) (S.ψ k)) v - (ip (lc S.F (off k (2 + 1)) (off k (2 + 2)))) v) ≤ eta k 2 * ((S.V ((2 + 8) % 3)) v) v + a ^ 2 / eta k 2 * (Z k 2 ^ 2 * M k k (2 + 2) - 2 * Z k 2 * ipx k 2 + qua k (2 + 8) (off k (2 + 1)) (off k (2 + 2)))
  rw [sum_range_succ, sum_range_succ, sum_range_one]
  --> ⊢ -2 * a * ((S.Q k (En k)) (S.ψ k)) v ≤ S.Bu k v + a ^ 2 * (0 * RT k + (… + ((Z k 0 ^ 2 * M k k (0 + 2) - 2 * Z k 0 * ipx k 0 + qua k (0 + 8) (off k (0 + 1)) (off k (0 + 2))) / eta k 0 + (Z k 1 ^ 2 * M k k (1 + 2) - 2 * Z k 1 * ipx k 1 + qua k (1 + 8) (off k (1 + 1)) (off k (1 + 2))) / eta k 1 + (Z k 2 ^ 2 * M k k (2 + 2) - 2 * Z k 2 * ipx k 2 + qua k (2 + 8) (off k (2 + 1)) (off k (2 + 2))) / eta k 2)))
  simp only [mul_add (ww k _) (_ + _), mul_add (ww k _) _ (2*_), mul_left_comm (ww k _) 2, sum_add_distrib, ← mul_sum] at A
  simp only [B, Nat.reduceLT, if_true, F5, LinearMap.sum_apply, LinearMap.smul_apply, LinearMap.add_apply, LinearMap.sub_apply, smul_eq_mul, Nat.reduceAdd, Nat.reduceMod, Q_e, Bu] at A E0 E1 E2 ⊢
  --> E0 : -2 * a * (Z k 0 * ((S.V 2) (S.ψ k)) v - (ip (lc S.F (off k 1) (off k 2))) v) ≤ eta k 0 * ((S.V 2) v) v + a ^ 2 / eta k 0 * (Z k 0 ^ 2 * M k k 2 - 2 * Z k 0 * ipx k 0 + qua k 8 (off k 1) (off k 2))
  --> E1 : -2 * a * (Z k 1 * ((S.V 0) (S.ψ k)) v - (ip (lc S.F (off k 2) (off k 3))) v) ≤ eta k 1 * ((S.V 0) v) v + a ^ 2 / eta k 1 * (Z k 1 ^ 2 * M k k 3 - 2 * Z k 1 * ipx k 1 + qua k 9 (off k 2) (off k 3))
  --> E2 : -2 * a * (Z k 2 * ((S.V 1) (S.ψ k)) v - (ip (lc S.F (off k 3) (off k 4))) v) ≤ eta k 2 * ((S.V 1) v) v + a ^ 2 / eta k 2 * (Z k 2 ^ 2 * M k k 4 - 2 * Z k 2 * ipx k 2 + qua k 10 (off k 3) (off k 4))
  --> ⊢ (long)
  linear_combination A + E0 + E1 + E2 + 2*a*X
end Sys
end
section
open Numerics
lemma lehm {n m : ℕ} (q : BF n) (sy : ∀ u v, q u v = q v u) (l : Fin m → Sch n →ₗ[ℝ] ℝ) (W : Submodule ℝ (Sch n)) (ψ : Fin m → Sch n) (hψ : ∀ i, ψ i ∈ W)
    (R : Fin m → Fin m → ℝ) (D : Fin m → ℝ) (p : ∀ c : Fin m → ℝ, 0 ≤ ∑ i, ∑ j, c i * (q (ψ i) (ψ j) - R i j - if i = j then D i + 0.0000000000001 else 0) * c j)
    (h : ∀ v ∈ W, (∀ i, l i v = 0) → ∀ c : Fin m → ℝ, ∑ i, (-2*c i * q (ψ i) v - c i^2 * D i) ≤ q v v + ∑ i, ∑ j, c i * R i j * c j) : ∀ u ∈ W, 0 ≤ q u u := by
  let Ψ := Fintype.linearCombination ℝ ψ
  have K c u (hu : u ∈ W) (e : LinearMap.pi l (Ψ c) = LinearMap.pi l u) : ∑ i, c i^2 ≤ 10^13 * q u u := by
    obtain ⟨v, rfl⟩ : ∃ v, u = Ψ c + v := ⟨u - Ψ c, by simp⟩
    --> ⊢ ∑ i, c i ^ 2 ≤ 10 ^ 13 * (q (Ψ c + v)) (Ψ c + v)
    have A := h v ((W.add_mem_iff_right (sum_mem fun i _ => W.smul_mem _ (hψ i))).1 hu) (fun i => by simpa using congrFun e i) c
    --> A : ∑ i, (-2 * c i * (q (ψ i)) v - c i ^ 2 * D i) ≤ (q v) v + ∑ i, ∑ j, c i * R i j * c j
    have B := p c
    --> B : 0 ≤ ∑ i, ∑ j, c i * ((q (ψ i)) (ψ j) - R i j - if i = j then D i + 1e-13 else 0) * c j
    have e1 v : q (Ψ c) v = ∑ i, c i * q (ψ i) v := by simp [Ψ, Fintype.linearCombination_apply]
    have e2 : q (Ψ c) (Ψ c) = ∑ i, ∑ j, c i * q (ψ i) (ψ j) * c j := by
      rw [e1]; /-> ⊢ ∑ i, c i * (q (ψ i)) (Ψ c) = ∑ i, ∑ j, c i * (q (ψ i)) (ψ j) * c j -/ simp [Ψ, Fintype.linearCombination_apply, mul_sum, mul_comm, mul_left_comm]
    have e3 i : c i * (D i + 0.0000000000001) * c i = c i^2 * D i + 0.0000000000001 * c i^2 := by ring
    simp only [mul_sub, sub_mul, sum_sub_distrib, mul_ite, ite_mul, mul_zero, zero_mul, sum_ite_eq, mem_univ, if_true, e3, sum_add_distrib, ← mul_sum, ← e2] at B
    --> B : 0 ≤ (q (Ψ c)) (Ψ c) - ∑ x, ∑ x_1, c x * R x x_1 * c x_1 - (∑ x, c x ^ 2 * D x + 1e-13 * ∑ i, c i ^ 2)
    simp only [sum_sub_distrib, mul_assoc (-2:ℝ), ← mul_sum, ← e1] at A
    --> A : -2 * (q (Ψ c)) v - ∑ x, c x ^ 2 * D x ≤ (q v) v + ∑ i, ∑ j, c i * R i j * c j
    simp only [map_add, LinearMap.add_apply, sy v]; /-> ⊢ ∑ i, c i ^ 2 ≤ 10 ^ 13 * ((q (Ψ c)) (Ψ c) + (q (Ψ c)) v + ((q (Ψ c)) v + (q v) v)) -/ linarith
  have : Function.Surjective (LinearMap.pi l ∘ₗ Ψ) := LinearMap.surjective_of_injective ((injective_iff_map_eq_zero _).2 fun c z => funext fun i => by
    --> c : Fin m → ℝ;  z : (LinearMap.pi l ∘ₗ Ψ) c = 0;  i : Fin m  ⊢ c i = 0 i
    simpa using (single_le_sum (fun i _ => sq_nonneg (c i)) (mem_univ i)).trans (K c 0 W.zero_mem (by simpa using z)))
  intro u hu
  --> u : Sch n;  hu : u ∈ W
  obtain ⟨c, e⟩ := this (LinearMap.pi l u)
  --> c : Fin m → ℝ;  e : (LinearMap.pi l ∘ₗ Ψ) c = (LinearMap.pi l) u
  linarith [K c u hu e, show 0 ≤ ∑ i, c i^2 by positivity]
lemma psd_f {m A} (h : psd m A) (c : Fin m → ℝ) : 0 ≤ ∑ i : Fin m, ∑ j : Fin m, c i * A i j * c j := by
  simpa [sum_range] using h fun i => if h : i < m then c ⟨i,h⟩ else 0
lemma ip_am {n} {c : ℝ} (h : 0 < c) (g v : Sch n) : -2 * ip g v ≤ c * ip v v + ip g g / c := by
  have := ip_pos (g + c • v)
  --> this : 0 ≤ (ip (g + c • v)) (g + c • v)
  simp [ip_symm v g] at this; field_simp; /-> this : 0 ≤ (ip g) g + c * (ip g) v + c * ((ip g) v + c * (ip v) v)  ⊢ -(2 * (ip g) v * c) ≤ c ^ 2 * (ip v) v + (ip g) g -/ linarith
lemma ip_ss {n m} (a b : Fin m → ℝ) (u v : Fin m → Sch n) : ip (∑ i, a i • u i) (∑ i, b i • v i) = ∑ i, ∑ j, a i * ip (u i) (v j) * b j := by
  rw [LinearMap.map_sum₂]; /-> ⊢ ∑ i, (ip (a i • u i)) (∑ i, b i • v i) = ∑ i, ∑ j, a i * (ip (u i)) (v j) * b j -/ simp [mul_comm, mul_left_comm]
lemma S1_e (F : Facts) {k l} (a : k < 14) (b : l < 14) : S1 k l = ip (Y1.ψ (4+k)) (Y1.ψ (4+l)) := Sys.M_e F (has1 F a) (has1 F b) 0 (by omega)
lemma onebody (F : Facts) (u : Sch 1) : rho * ip u u - bb * ip (Y1.ψ 4) u^2 - CC * ∑ i : Fin 5, ip (Y1.ψ (4+i)) u^2 ≤ h1 (mu 4) (-Z 4 0) (-Z 4 1) 0 u := by
  obtain ⟨⟨k0, c0, a0, b0, f1, f2⟩, be, P, -⟩ := F.2.2.2.2
  --> k0 : 0 < kap;  c0 : 0 < cc;  a0 : 0 ≤ zA;  b0 : 0 ≤ zB;  f1 : zA / 4 + zB ≤ mub * kap
  --> f2 : mub * kap ^ 2 / 2 + rho + ∑ k ∈ range 14, cz (4 + k) + cc ≤ 0
  --> be : ∀ j < 14, 0 ≤ beta j ∧ beta j ≤ (if j = 0 then bb else 0) + if j < 5 then CC else 0
  --> P : psd 14 fun k l => H (4 + k) (4 + l) rho + ∑ j ∈ range 14, beta j * S1 j k * S1 j l - (∑ a ∈ range 14, ∑ b ∈ range 14, MM k a * S1 a b * MM l b) / cc - if k = l then RT (4 + k + 1) + 1e-13 else 0
  obtain ⟨ψ, hψ⟩ : ∃ ψ : Fin 14 → Sch 1, ∀ i : Fin 14, Y1.ψ (4+i) = ψ i := ⟨_, fun _ => rfl⟩
  obtain ⟨q, hq⟩ : ∃ q : BF 1, ∀ u v, q u v = Y1.Q 4 rho u v + ∑ j : Fin 14, beta j * ip (ψ j) u * ip (ψ j) v :=
    ⟨Y1.Q 4 rho + ∑ j : Fin 14, beta j • (ip (ψ j)).smulRight (ip (ψ j)), by simp [mul_assoc]⟩
  have Qk k : Y1.Q (4+k) = Y1.Q 4 := by funext e; /-> e : ℝ  ⊢ Y1.Q (4 + k) e = Y1.Q 4 e -/ simp [Sys.Q, mu, Z]
  have S (i j : Fin 14) := S1_e F i.2 j.2
  --> S : ∀ (i j : Fin 14), S1 ↑i ↑j = (ip (Y1.ψ (4 + ↑i))) (Y1.ψ (4 + ↑j))
  have He (i j : Fin 14) e := Sys.H_e F (has1 F i.2) (has1 F j.2) e
  --> He : ∀ (i j : Fin 14) (e : ℝ), H (4 + ↑i) (4 + ↑j) e = ((Y1.Q (4 + ↑i) e) (Y1.ψ (4 + ↑i))) (Y1.ψ (4 + ↑j))
  have z2 : Z 4 2 = 0 := by simp [Z]
  have w1 : wN (0:Fin 1) = 1 := by ext i; fin_cases i; /-> ⊢ wN 0 ((fun i => i) ⟨0, ⋯⟩) = 1 ((fun i => i) ⟨0, ⋯⟩) -/ rfl
  have V : Y1.V 2 = Vf 1 RA ∧ Y1.V 0 = Vf 1 RB ∧ Y1.V 1 = Vf 1 RB := by simp [Sys.V, Y1, w1, Rm]
  obtain ⟨l, hl⟩ := hyd14 k0 RA
  --> l : Fin 14 → Sch 1 →ₗ[ℝ] ℝ
  --> hl : ∀ (u : Sch 1), (∀ (i : Fin 14), (l i) u = 0) → 8 * kap * ((Vf 1 RA) u) u ≤ kap ^ 2 * (ip u) u + 2 * (Kin u) u
  let g (k : Fin 14) := ∑ j : Fin 14, MM k j • ψ j
  have := lehm q (fun u v => by simp only [hq, Sys.Q_symm _ u v, mul_right_comm]) l ⊤ ψ (by simp) (fun i j => ip (g i) (g j) / cc) (fun i => RT (4+i+1))
    (fun c => by simpa only [He, sum_range, S, hψ, Qk, hq, g, ip_ss, Fin.val_inj] using psd_f P c) (fun v _ hv c => by
      --> v : Sch 1;  x✝ : v ∈ ⊤;  hv : ∀ (i : Fin 14), (l i) v = 0;  c : Fin 14 → ℝ
      --> ⊢ ∑ i, (-2 * c i * (q (ψ i)) v - c i ^ 2 * RT (4 + ↑i + 1)) ≤ (q v) v + ∑ i, ∑ j, c i * ((ip (g i)) (g j) / cc) * c j
      have A (i : Fin 14) : -2*c i * q (ψ i) v - c i^2 * RT (4+i+1) ≤ Y1.Bu (4+i) v + -2 * ip (c i • g i) v := by
        have := Sys.resid F (has1 F i.2) (c i) v
        --> this : -2 * c i * ((Y1.Q (4 + ↑i) (En (4 + ↑i))) (Y1.ψ (4 + ↑i))) v ≤ Y1.Bu (4 + ↑i) v + c i ^ 2 * RT (4 + ↑i + 1)
        have e : ip (g i) v = (En (4+i) - rho) * ip (ψ i) v + ∑ j : Fin 14, beta j * ip (ψ j) (ψ i) * ip (ψ j) v := by
          simp only [g, LinearMap.map_sum₂, LinearMap.map_smul₂]
          --> ⊢ ∑ x, MM ↑i ↑x • (ip (ψ x)) v = …
          simp [MM, S, hψ, Fin.val_inj, add_mul, sum_add_distrib]
        simp only [Qk, hψ, hq, Sys.Q_e, LinearMap.map_smul₂, e, smul_eq_mul] at this ⊢; linarith
      refine (sum_le_sum fun i _ => A i).trans ?_
      --> ⊢ ∑ i, (Y1.Bu (4 + ↑i) v + -2 * (ip (c i • g i)) v) ≤ (q v) v + ∑ i, ∑ j, c i * ((ip (g i)) (g j) / cc) * c j
      have B := ip_am c0 (∑ i, c i • g i) v
      --> B : -2 * (ip (∑ i, c i • g i)) v ≤ cc * (ip v) v + (ip (∑ i, c i • g i)) (∑ i, c i • g i) / cc
      rw [ip_ss, LinearMap.map_sum₂] at B
      --> B : -2 * ∑ i, (ip (c i • g i)) v ≤ cc * (ip v) v + (∑ i, ∑ j, c i * (ip (g i)) (g j) * c j) / cc
      have C : 0 ≤ ∑ j : Fin 14, beta j * ip (ψ j) v * ip (ψ j) v := sum_nonneg fun j _ => by rw [mul_assoc]; /-> j : Fin 14;  x✝ : j ∈ univ  ⊢ 0 ≤ beta ↑j * ((ip (ψ j)) v * (ip (ψ j)) v) -/ exact mul_nonneg (be j j.2).1 (mul_self_nonneg _)
      have i0 := ip_pos v; have t0 := Kin_pos v
      --> i0 : 0 ≤ (ip v) v;  t0 : 0 ≤ (Kin v) v
      have D : zA * Vf 1 RA v v + zB * Vf 1 RB v v ≤ mub * (kap^2/2 * ip v v + Kin v v) := by
        have := hyd1 k0 RB 0 v (by simp)
        --> this : 2 * kap * (↑0 + 1) * ((Vf 1 RB) v) v ≤ kap ^ 2 * (ip v) v + 2 * (Kin v) v
        push_cast at this
        --> this : 2 * kap * (0 + 1) * ((Vf 1 RB) v) v ≤ kap ^ 2 * (ip v) v + 2 * (Kin v) v
        refine le_of_mul_le_mul_left ?_ k0
        --> ⊢ kap * (zA * ((Vf 1 RA) v) v + zB * ((Vf 1 RB) v) v) ≤ kap * (mub * (kap ^ 2 / 2 * (ip v) v + (Kin v) v))
        linear_combination (zA/8) * hl v hv + (zB/2) * this + (kap^2/2 * ip v v + Kin v v) * f1
      have E := mul_le_mul_of_nonneg_right f2 i0
      --> E : (mub * kap ^ 2 / 2 + rho + ∑ k ∈ range 14, cz (4 + k) + cc) * (ip v) v ≤ 0 * (ip v) v
      simp only [zA, zB, mub, sum_range, sum_add_distrib] at D E
      --> D : (-Z 4 0 + ∑ i, eta (4 + ↑i) 0) * ((Vf 1 RA) v) v + (-Z 4 1 + (∑ i, eta (4 + ↑i) 1 + ∑ i, eta (4 + ↑i) 2)) * ((Vf 1 RB) v) v ≤ (mu 4 - ∑ i, th (4 + ↑i)) * …
      --> E : ((mu 4 - ∑ i, th (4 + ↑i)) * kap ^ 2 / 2 + rho + ∑ i, cz (4 + ↑i) + cc) * (ip v) v ≤ 0 * (ip v) v
      simp only [hq, Sys.Q_e, Sys.Bu, V, z2, sum_add_distrib, ← sum_mul, ← mul_sum, ← mul_div_assoc, div_mul_eq_mul_div, ← sum_div]
      linarith) u trivial
  --> this : 0 ≤ (q u) u
  have B : ∑ j : Fin 14, beta j * ip (ψ j) u * ip (ψ j) u ≤ ∑ j ∈ range 14, ((if j = 0 then bb else 0) + if j < 5 then CC else 0) * ip (Y1.ψ (4+j)) u^2 := by
    rw [sum_range]; /-> ⊢ … ≤ ∑ i, ((if ↑i = 0 then bb else 0) + if ↑i < 5 then CC else 0) * (ip (Y1.ψ (4 + ↑i))) u ^ 2 -/ exact sum_le_sum fun j _ => by rw [mul_assoc, ← sq, hψ]; /-> j : Fin 14;  x✝ : j ∈ univ  ⊢ beta ↑j * (ip (ψ j)) u ^ 2 ≤ ((if ↑j = 0 then bb else 0) + if ↑j < 5 then CC else 0) * (ip (ψ j)) u ^ 2 -/ grw [(be j j.2).2]
  simp [sum_range_succ] at B
  --> B : … ≤ (bb + CC) * (ip (Y1.ψ 4)) u ^ 2 + CC * (ip (Y1.ψ 5)) u ^ 2 + CC * (ip (Y1.ψ 6)) u ^ 2 + CC * (ip (Y1.ψ 7)) u ^ 2 + CC * (ip (Y1.ψ 8)) u ^ 2
  simp only [hq, Sys.Q_e, V, z2, Kin_1, Fin.sum_univ_one] at this
  --> this : 0 ≤ mu 4 * Kin1 0 u - rho * (ip u) u + (Z 4 0 * ((Vf 1 RA) u) u + Z 4 1 * ((Vf 1 RB) u) u + 0 * ((Vf 1 RB) u) u) + ∑ j, beta ↑j * (ip (ψ j)) u * (ip (ψ j)) u
  rw [← sum_range fun i => ip (Y1.ψ (4+i)) u^2]
  --> ⊢ … - CC * ∑ i ∈ range 5, (ip (Y1.ψ (4 + i))) u ^ 2 ≤ h1 (mu 4) (-Z 4 0) (-Z 4 1) 0 u
  simp [h1, w1, sum_range_succ]; /-> ⊢ rho * (ip u) u ≤ mu 4 * Kin1 0 u + Z 4 0 * ((Vf 1 RA) u) u + Z 4 1 * ((Vf 1 RB) u) u + CC * ((ip (Y1.ψ 4)) u ^ 2 + (ip (Y1.ψ 5)) u ^ 2 + (ip (Y1.ψ 6)) u ^ 2 + (ip (Y1.ψ 7)) u ^ 2 + (ip (Y1.ψ 8)) u ^ 2) + bb * (ip (Y1.ψ 4)) u ^ 2 -/ linarith
lemma gg1 {i} (I : OK i) (z) : s1 (gg 1 i) z = ∏ k : Fin 3, cn 1 * (rexp (-((z k - s i k 0)^2/C i 0 0)) / √(C i 0 0)) := by
  rw [s1_e, gg, Gs_e I.q]; simp only [gm, inv_e]; /-> ⊢ ∏ x, cn 1 * (rexp (-(((fun i => z.ofLp x) - sm 1 i x) ⬝ᵥ (Matrix.adjugate (Cm 1 i)).mulVec ((fun i => z.ofLp x) - sm 1 i x) / Matrix.det (Cm 1 i))) / √(Matrix.det (Cm 1 i))) = ∏ x, cn 1 * (rexp (-((z.ofLp x - s i (↑x) 0) ^ 2 / C i 0 0)) / √(C i 0 0)) -/ simp [Cm, sm, dotProduct, sq]
lemma ix_e (F : Facts) {k a b c} (hk : k < 4) (ha : a < ln 4) (hb : b < ln (5+k)) (hc : c < ln 4) : OK (ix k a b c) ∧ lab (ix k a b c) = 1 ∧
    ∀ x, gg 3 (ix k a b c) x = s1 (gg 1 (off 4 0+a)) (x 0) * (s1 (gg 1 (off (5+k) 0+b)) (x 1) * s1 (gg 1 (off 4 0+c)) (x 2)) := by
  obtain ⟨p, l, e⟩ := F.2.2.2.2.2.2.2.2.1 k hk a ha b hb c hc
  --> p : ix k a b c < size;  l : lab (ix k a b c) = 1
  --> e : ∀ u < 3, ∀ v < 3, (C (ix k a b c) u v = if u = v then C (tri k a b c u) 0 0 else 0) ∧ s (ix k a b c) v u = s (tri k a b c u) v 0
  have o {k a} (h : k < 18) (g : a < ln k) : OK (off k 0+a) := ok F (by have : off k 1 ≤ _ := (F.2.1 k h 0 (by omega)).2; unfold ln at g; /-> hk : k✝ < 4;  ha : a✝ < ln 4;  hb : b < ln (5 + k✝);  p : ix k✝ a✝ b c < size;  l : lab (ix k✝ a✝ b c) = 1;  e : ∀ u < 3, ∀ v < 3, (C (ix k✝ a✝ b c) u v = if u = v then C (tri k✝ a✝ b c u) 0 0 else 0) ∧ s (ix k✝ a✝ b c) v u = s (tri k✝ a✝ b c u) v 0;  h : k < 18;  g : a < off k 1 - off k 0;  this : off k 1 ≤ size  ⊢ off k 0 + a < size -/ omega)
  have A := o (by omega) ha; have B := o (by omega) hb; have D := o (by omega) hc
  --> A : OK (off 4 0 + a);  B : OK (off (5 + k) 0 + b);  D : OK (off 4 0 + c)
  refine ⟨ok F p, l, fun x => ?_⟩
  --> x : XX 3
  rw [gg1 A, gg1 B, gg1 D, gg, Gs_e (ok F p).p, ← prod_mul_distrib, ← prod_mul_distrib]
  refine prod_congr rfl fun v _ => ?_
  --> v : Fin 3;  x✝ : v ∈ univ  ⊢ (long)
  have q {i} (I : OK i) : 0 < C i 0 0 := I.q.diag_pos (i := 0)
  have A := q A; have B := q B; have D := q D
  --> A : 0 < C (off 4 0 + a) 0 0;  B : 0 < C (off (5 + k) 0 + b) 0 0;  D : 0 < C (off 4 0 + c) 0 0
  --> ⊢ (long)
  simp only [gm, inv_e, adj3, Matrix.det_fin_three, Cm, sm, Matrix.of_apply, Pi.sub_apply, e _ (Fin.is_lt _) _ (Fin.is_lt _)]
  simp [tri, sqrt_mul' _ B.le, sqrt_mul' _ D.le]
  have (a b c d x y z : ℝ) (h : a = b+c+d) : cn 3 * (rexp a/(x*y*z)) = cn 1 * (rexp b/x) * (cn 1 * (rexp c/y) * (cn 1 * (rexp d/z))) := by simp only [h, exp_add, cn]; /-> ⊢ (√√π)⁻¹ ^ 3 * (rexp b * rexp c * rexp d / (x * y * z)) = (√√π)⁻¹ ^ 1 * (rexp b / x) * ((√√π)⁻¹ ^ 1 * (rexp c / y) * ((√√π)⁻¹ ^ 1 * (rexp d / z))) -/ ring
  apply this; field_simp; ring
def TT (k : ℕ) : Sch 3 := ∑ a ∈ range (ln 4), co (off 4 0+a) • ∑ b ∈ range (ln (5+k)), co (off (5+k) 0+b) • ∑ c ∈ range (ln 4), co (off 4 0+c) • gg 3 (ix k a b c)
lemma ps_e (k z) : s1 (Y1.ψ k) z = ∑ a ∈ range (ln k), co (off k 0+a) * s1 (gg 1 (off k 0+a)) z := by simp [Sys.ψ, lc, Y1, ln]
lemma TT_e (F : Facts) {k} (h : k < 4) (x) : TT k x = s1 (Y1.ψ 4) (x 0) * (s1 (Y1.ψ (5+k)) (x 1) * s1 (Y1.ψ 4) (x 2)) := by
  simp only [ps_e, sum_mul]; simp [TT, mul_sum]
  --> ⊢ ∑ x_1 ∈ range (ln 4), ∑ x_2 ∈ range (ln (5 + k)), ∑ i ∈ range (ln 4), co (off 4 0 + x_1) * (co (off (5 + k) 0 + x_2) * (co (off 4 0 + i) * (gg 3 (ix k x_1 x_2 i)) x)) = ∑ x_1 ∈ range (ln 4), ∑ x_2 ∈ range (ln (5 + k)), ∑ i ∈ range (ln 4), co (off 4 0 + x_1) * (s1 (gg 1 (off 4 0 + x_1))) (x 0) * (co (off (5 + k) 0 + x_2) * (s1 (gg 1 (off (5 + k) 0 + x_2))) (x 1) * (co (off 4 0 + i) * (s1 (gg 1 (off 4 0 + i))) (x 2)))
  refine sum_congr rfl fun a ha => sum_congr rfl fun b hb => sum_congr rfl fun c hc => ?_
  --> a : ℕ;  ha : a ∈ range (ln 4);  b : ℕ;  hb : b ∈ range (ln (5 + k));  c : ℕ;  hc : c ∈ range (ln 4)
  --> ⊢ co (off 4 0 + a) * (co (off (5 + k) 0 + b) * (co (off 4 0 + c) * (gg 3 (ix k a b c)) x)) = co (off 4 0 + a) * (s1 (gg 1 (off 4 0 + a))) (x 0) * (co (off (5 + k) 0 + b) * (s1 (gg 1 (off (5 + k) 0 + b))) (x 1) * (co (off 4 0 + c) * (s1 (gg 1 (off 4 0 + c))) (x 2)))
  rw [mem_range] at *; rw [(ix_e F h ha hb hc).2.2]; /-> ha : a < ln 4;  hb : b < ln (5 + k);  hc : c < ln 4  ⊢ co (off 4 0 + a) * (co (off (5 + k) 0 + b) * (co (off 4 0 + c) * ((s1 (gg 1 (off 4 0 + a))) (x 0) * (… * (s1 (gg 1 (off 4 0 + c))) (x 2))))) = co (off 4 0 + a) * (s1 (gg 1 (off 4 0 + a))) (x 0) * (co (off (5 + k) 0 + b) * (s1 (gg 1 (off (5 + k) 0 + b))) (x 1) * …) -/ ring
lemma r12_e (F : Facts) : R12 (s1 (Y1.ψ 4)) r12 := by
  obtain ⟨l5, g0, -⟩ := F.2.2.2.2.2.2.2.2.2.1
  --> l5 : 0 < ln 5;  g0 : 0 < k1 4 3 (off 5 0) (off 5 0)
  have X {a c} (ha : a ∈ range (ln 4)) (hc : c ∈ range (ln 4)) := ix_e F (k := 0) (by omega) (mem_range.1 ha) l5 (mem_range.1 hc)
  --> X : ∀ {a c : ℕ}, a ∈ range (ln 4) → c ∈ range (ln 4) → OK (ix 0 a 0 c) ∧ lab (ix 0 a 0 c) = 1 ∧ ∀ (x : XX 3), (gg 3 (ix 0 a 0 c)) x = (s1 (gg 1 (off 4 0 + a))) (x 0) * ((s1 (gg 1 (off (5 + 0) 0 + 0))) (x 1) * (s1 (gg 1 (off 4 0 + c))) (x 2))
  have I : OK (off 5 0) := ok F (by have : off 5 1 ≤ _ := (F.2.1 5 (by omega) 0 (by omega)).2; unfold ln at l5; /-> l5 : 0 < off 5 1 - off 5 0;  this : off 5 1 ≤ size  ⊢ off 5 0 < size -/ omega)
  have g : k1 4 3 (off 5 0) (off 5 0) = ip (gg 1 (off 5 0)) (gg 1 (off 5 0)) := k1_ok (tok F (by omega)) I I 3
  let T := ∑ a ∈ range (ln 4), co (off 4 0+a) • ∑ c ∈ range (ln 4), co (off 4 0+c) • gg 3 (ix 0 a 0 c)
  have Te x : T x = s1 (Y1.ψ 4) (x 0) * (s1 (gg 1 (off 5 0)) (x 1) * s1 (Y1.ψ 4) (x 2)) := by
    simp only [ps_e, sum_mul]; simp [T, mul_sum]
    --> ⊢ ∑ x_1 ∈ range (ln 4), ∑ i ∈ range (ln 4), co (off 4 0 + x_1) * (co (off 4 0 + i) * (gg 3 (ix 0 x_1 0 i)) x) = ∑ x_1 ∈ range (ln 4), ∑ i ∈ range (ln 4), co (off 4 0 + x_1) * (s1 (gg 1 (off 4 0 + x_1))) (x 0) * ((s1 (gg 1 (off 5 0))) (x 1) * (co (off 4 0 + i) * (s1 (gg 1 (off 4 0 + i))) (x 2)))
    refine sum_congr rfl fun a ha => sum_congr rfl fun c hc => ?_
    --> a : ℕ;  ha : a ∈ range (ln 4);  c : ℕ;  hc : c ∈ range (ln 4)
    --> ⊢ co (off 4 0 + a) * (co (off 4 0 + c) * (gg 3 (ix 0 a 0 c)) x) = co (off 4 0 + a) * (s1 (gg 1 (off 4 0 + a))) (x 0) * ((s1 (gg 1 (off 5 0))) (x 1) * (co (off 4 0 + c) * (s1 (gg 1 (off 4 0 + c))) (x 2)))
    rw [(X ha hc).2.2]; simp only [add_zero]; /-> ⊢ co (off 4 0 + a) * (co (off 4 0 + c) * ((s1 (gg 1 (off 4 0 + a))) (x 0) * ((s1 (gg 1 (off 5 0))) (x 1) * (s1 (gg 1 (off 4 0 + c))) (x 2)))) = … -/ ring
  have e : r12 = Rf (wE 1) 0 T T / k1 4 3 (off 5 0) (off 5 0) := by
    unfold r12; refine congrArg (· / _) ?_
    --> ⊢ ∑ a ∈ range (ln 4), co (off 4 0 + a) * ∑ c ∈ range (ln 4), co (off 4 0 + c) * ∑ d ∈ range (ln 4), co (off 4 0 + d) * ∑ e ∈ range (ln 4), co (off 4 0 + e) * raw 0 10 (ix 0 a 0 c) (ix 0 d 0 e) 0 = ((Rf (wE 1) 0) T) T
    simp only [T, LinearMap.map_sum₂, LinearMap.map_smul₂]; simp only [map_sum, map_smul, smul_eq_mul]
    --> ⊢ … = ∑ x ∈ range (ln 4), co (off 4 0 + x) * ∑ x_1 ∈ range (ln 4), co (off 4 0 + x_1) * ∑ x_2 ∈ range (ln 4), co (off 4 0 + x_2) * ∑ x_3 ∈ range (ln 4), co (off 4 0 + x_3) * ((Rf (wE 1) 0) (gg 3 (ix 0 x 0 x_1))) (gg 3 (ix 0 x_2 0 x_3))
    refine sum_congr rfl fun a ha => congrArg _ (sum_congr rfl fun b hb => congrArg _ (sum_congr rfl fun c hc => congrArg _ (sum_congr rfl fun d hd => congrArg _ ?_)))
    --> a : ℕ;  ha : a ∈ range (ln 4);  b : ℕ;  hb : b ∈ range (ln 4);  c : ℕ;  hc : c ∈ range (ln 4);  d : ℕ
    --> hd : d ∈ range (ln 4)
    --> ⊢ raw 0 10 (ix 0 a 0 b) (ix 0 c 0 d) 0 = ((Rf (wE 1) 0) (gg 3 (ix 0 a 0 b))) (gg 3 (ix 0 c 0 d))
    refine (raw_ok (tok F (by omega)) (X ha hb).1 (X hc hd).1 10 0).trans ?_
    --> ⊢ (if 10 < 5 then ((F5 0 10) (gg 3 (ix 0 a 0 b))) ((act (Pm 0)) (gg 3 (ix 0 c 0 d))) else if 10 < 8 then ∑ a_1, ((Pf (10 - 7) (w3 (10 % 3) a_1) (R3 (10 % 3))) (gg 3 (ix 0 a 0 b))) ((act (Pm 0)) (gg 3 (ix 0 c 0 d))) else ((Pf (10 - 7) (w3 (10 % 3) (Lb (ix 0 a 0 b))) (R3 (10 % 3))) (gg 3 (ix 0 a 0 b))) ((act (Pm 0)) (gg 3 (ix 0 c 0 d)))) = …
    simp [Pf, w3, R3, Lb, (X ha hb).2.1, Pm, act_one]
  have H := ((adm_r (wE 0) 0).h (act sw T) (act sw T)).sl.mul (k1 4 3 (off 5 0) (off 5 0))⁻¹
  --> H : HI (fun x => (k1 4 3 (off 5 0) (off 5 0))⁻¹ * ∫ (z : Space), rr (wE 0) 0 (Fin.cons z x) * (((act sw) T) (Fin.cons z x) * ((act sw) T) (Fin.cons z x))) ((k1 4 3 (off 5 0) (off 5 0))⁻¹ * ((wf (rr (wE 0) 0)) ((act sw) T)) ((act sw) T))
  rw [wf_act (adm_r _ _) (adm_r _ _) sw (rr_Ep sw 0)] at H
  --> H : HI … ((k1 4 3 (off 5 0) (off 5 0))⁻¹ * ((wf (rr (wE (sw 0)) 0)) T) T)
  rw [e, div_eq_inv_mul]
  --> ⊢ R12 (⇑(s1 (Y1.ψ 4))) ((k1 4 3 (off 5 0) (off 5 0))⁻¹ * ((Rf (wE 1) 0) T) T)
  refine H.cg fun y => ?_
  --> y : XX 2
  --> ⊢ (k1 4 3 (off 5 0) (off 5 0))⁻¹ * ∫ (z : Space), rr (wE 0) 0 (Fin.cons z y) * (((act sw) T) (Fin.cons z y) * ((act sw) T) (Fin.cons z y)) = ‖y 0 - y 1‖ * ((s1 (Y1.ψ 4)) (y 0) * (s1 (Y1.ψ 4)) (y 1)) ^ 2
  rw [inv_mul_eq_iff_eq_mul₀ g0.ne', g, ← s1_ip, ← integral_mul_const]
  --> ⊢ … = ∫ (a : Space), (s1 (gg 1 (off 5 0))) a * (s1 (gg 1 (off 5 0))) a * (‖y 0 - y 1‖ * …)
  refine congrArg _ (funext fun z => ?_)
  --> z : Space  ⊢ … = (s1 (gg 1 (off 5 0))) z * (s1 (gg 1 (off 5 0))) z * …
  have : (Fin.cons z y : XX 3) ∘ sw.symm = ![y 0, z, y 1] := by funext i; /-> i : Fin 3  ⊢ (Fin.cons z y ∘ ⇑(Equiv.symm sw)) i = ![y 0, z, y 1] i -/ fin_cases i <;> rfl
  have r : rr (wE 0) 0 (Fin.cons z y) = ‖y 0 - y 1‖ := rr_E _ _
  rw [act_e, Te, this, r]; simp; /-> ⊢ ‖y 0 - y 1‖ * ((s1 (Y1.ψ 4)) (y 0) * ((s1 (gg 1 (off 5 0))) z * (s1 (Y1.ψ 4)) (y 1)) * ((s1 (Y1.ψ 4)) (y 0) * ((s1 (gg 1 (off 5 0))) z * (s1 (Y1.ψ 4)) (y 1)))) = … -/ ring
def AS : Submodule ℝ (Sch 3) := LinearMap.eqLocus (act sw) (-LinearMap.id)
lemma AS_e {u} : u ∈ AS ↔ act sw u = -u := Iff.rfl
lemma ps_as (k) : Y3.ψ k ∈ AS := sum_mem fun i _ => AS.smul_mem _ (by
  --> ⊢ Y3.F (off k 0 + i) ∈ AS
  simp only [AS_e, Y3, Yo, map_smul, map_add, map_sub, act_act, show Pm 0*sw = Pm 2 by decide, show Pm 1*sw = Pm 3 by decide, show Pm 2*sw = Pm 0 by decide, show Pm 3*sw = Pm 1 by decide]; /-> ⊢ (1 / 2) • ((act (Pm 2)) (gg 3 (off k 0 + i)) + (act (Pm 3)) (gg 3 (off k 0 + i)) - (act (Pm 0)) (gg 3 (off k 0 + i)) - (act (Pm 1)) (gg 3 (off k 0 + i))) = -((1 / 2) • ((act (Pm 0)) (gg 3 (off k 0 + i)) + (act (Pm 1)) (gg 3 (off k 0 + i)) - (act (Pm 2)) (gg 3 (off k 0 + i)) - (act (Pm 3)) (gg 3 (off k 0 + i)))) -/ module)
lemma dd_e (F : Facts) {k} (h : k < 4) : ∃ g, ip g g ≤ dd k ∧ ∀ v ∈ AS, ip (TT k) v = 0 → ip g v = ip (Y3.ψ k) v := by
  have m : M k k 0 = ip (Y3.ψ k) (Y3.ψ k) := Sys.M_e F (has3 F h) (has3 F h) 0 (by omega)
  unfold dd; split_ifs
  --> h✝ : k = 0  ⊢ ∃ g, (ip g) g ≤ M k k 0 ∧ ∀ v ∈ AS, (ip (TT k)) v = 0 → (ip g) v = (ip (Y3.ψ k)) v
  · exact ⟨_, m.ge, fun _ _ _ => rfl⟩
  --> h✝ : ¬k = 0
  --> ⊢ ∃ g, (ip g) g ≤ M k k 0 - 4 * al k * Numerics.lap k + 2 * al k ^ 2 * S1 0 0 ^ 2 * S1 (k + 1) (k + 1) ∧ …
  have A v (hv : v ∈ AS) : ip (act sw (TT k)) v = -ip (TT k) v := by rw [← ip_act sw (TT k), AS_e.1 hv]; /-> ⊢ (ip ((act sw) (TT k))) v = -(ip ((act sw) (TT k))) (-v) -/ simp
  refine ⟨Y3.ψ k - al k • (TT k - act sw (TT k)), ?_, fun v hv z => by simp [A v hv, z]⟩
  --> ⊢ (ip (Y3.ψ k - al k • (TT k - (act sw) (TT k)))) (Y3.ψ k - al k • (TT k - (act sw) (TT k))) ≤ …
  have L : Numerics.lap k = ip (TT k) (Y3.ψ k) := by
    simp only [Numerics.lap, TT, LinearMap.map_sum₂, LinearMap.map_smul₂]; simp only [Sys.ψ, lc, map_sum, map_smul, smul_eq_mul]
    refine sum_congr rfl fun a ha => congrArg _ (sum_congr rfl fun b hb => congrArg _ (sum_congr rfl fun c hc => congrArg _ (sum_congr rfl fun d hd => congrArg _ ?_)))
    --> a : ℕ;  ha : a ∈ range (ln 4);  b : ℕ;  hb : b ∈ range (ln (5 + k));  c : ℕ;  hc : c ∈ range (ln 4)
    --> d : ℕ;  hd : d ∈ range (off k 1 - off k 0)
    --> ⊢ (raw 0 3 (ix k a b c) (off k 0 + d) 0 + raw 0 3 (ix k a b c) (off k 0 + d) 1 - raw 0 3 (ix k a b c) (off k 0 + d) 2 - raw 0 3 (ix k a b c) (off k 0 + d) 3) / 2 = (ip (gg 3 (ix k a b c))) (Y3.F (off k 0 + d))
    rw [mem_range] at *
    --> ha : a < ln 4;  hb : b < ln (5 + k);  hc : c < ln 4;  hd : d < off k 1 - off k 0
    have : off k 1 ≤ _ := (F.2.1 k (by omega) 0 (by omega)).2
    --> this : off k 1 ≤ size
    have R := raw_ok (k := 0) (tok F (by omega)) (ix_e F h ha hb hc).1 (ok F (i := off k 0+d) (by omega)) 3
    --> R : ∀ (p : Fin 6), raw 0 3 (ix k a b c) (off k 0 + d) ↑p = if 3 < 5 then ((F5 0 3) (gg 3 (ix k a b c))) ((act (Pm p)) (gg 3 (off k 0 + d))) else if 3 < 8 then ∑ a_1, ((Pf (3 - 7) (w3 (3 % 3) a_1) (R3 (3 % 3))) (gg 3 (ix k a b c))) ((act (Pm p)) (gg 3 (off k 0 + d))) else ((Pf (3 - 7) (w3 (3 % 3) (Lb (ix k a b c))) (R3 (3 % 3))) (gg 3 (ix k a b c))) ((act (Pm p)) (gg 3 (off k 0 + d)))
    simp only [Nat.reduceLT, if_true, F5] at R
    --> R : ∀ (p : Fin 6), … = (ip (gg 3 (ix k a b c))) ((act (Pm p)) (gg 3 (off k 0 + d)))
    simp only [Y3, Yo, map_smul, map_add, map_sub, ← R, smul_eq_mul]; rw [one_div_mul_eq_div]; /-> ⊢ … = (raw 0 3 (ix k a b c) (off k 0 + d) ↑0 + raw 0 3 (ix k a b c) (off k 0 + d) ↑1 - raw 0 3 (ix k a b c) (off k 0 + d) ↑2 - raw 0 3 (ix k a b c) (off k 0 + d) ↑3) / 2 -/ rfl
  have P (a b c : Space → ℝ) : ∫ x : XX 3, a (x 0) * b (x 1) * c (x 2) = (∫ x, a x) * (∫ x, b x) * ∫ x, c x := by
    simpa [Fin.prod_univ_three] using integral_fintype_prod_volume_eq_prod ![a,b,c]
  have N : ip (TT k) (TT k) = ip (Y1.ψ 4) (Y1.ψ 4) * ip (Y1.ψ (5+k)) (Y1.ψ (5+k)) * ip (Y1.ψ 4) (Y1.ψ 4) := by
    simp only [← s1_ip]; rw [← P, ip_e]; /-> ⊢ ∫ (x : XX 3), (TT k) x * (TT k) x = ∫ (x : XX 3), (s1 (Y1.ψ 4)) (x 0) * (s1 (Y1.ψ 4)) (x 0) * ((s1 (Y1.ψ (5 + k))) (x 1) * (s1 (Y1.ψ (5 + k))) (x 1)) * ((s1 (Y1.ψ 4)) (x 2) * (s1 (Y1.ψ 4)) (x 2)) -/ exact congrArg _ (funext fun x => by rw [TT_e F h]; /-> x : XX 3  ⊢ (s1 (Y1.ψ 4)) (x 0) * ((s1 (Y1.ψ (5 + k))) (x 1) * (s1 (Y1.ψ 4)) (x 2)) * ((s1 (Y1.ψ 4)) (x 0) * ((s1 (Y1.ψ (5 + k))) (x 1) * (s1 (Y1.ψ 4)) (x 2))) = … -/ ring)
  have O : ip (TT k) (act sw (TT k)) = ip (Y1.ψ 4) (Y1.ψ (5+k)) * ip (Y1.ψ 4) (Y1.ψ (5+k)) * ip (Y1.ψ 4) (Y1.ψ 4) := by
    simp only [← s1_ip]; rw [← P, ip_e]; refine congrArg _ (funext fun x => ?_)
    --> x : XX 3
    --> ⊢ (TT k) x * ((act sw) (TT k)) x = (s1 (Y1.ψ 4)) (x 0) * (s1 (Y1.ψ (5 + k))) (x 0) * ((s1 (Y1.ψ 4)) (x 1) * (s1 (Y1.ψ (5 + k))) (x 1)) * ((s1 (Y1.ψ 4)) (x 2) * (s1 (Y1.ψ 4)) (x 2))
    simp only [act_e, TT_e F h, Function.comp, show sw.symm 0 = 1 from rfl, show sw.symm 1 = 0 from rfl, show sw.symm 2 = 2 from rfl]; /-> ⊢ (s1 (Y1.ψ 4)) (x 0) * ((s1 (Y1.ψ (5 + k))) (x 1) * (s1 (Y1.ψ 4)) (x 2)) * ((s1 (Y1.ψ 4)) (x 1) * ((s1 (Y1.ψ (5 + k))) (x 0) * (s1 (Y1.ψ 4)) (x 2))) = … -/ ring
  have O := (mul_nonneg (mul_self_nonneg _) (ip_pos _)).trans O.ge
  --> O : 0 ≤ (ip (TT k)) ((act sw) (TT k))
  rw [m, L, S1_e F (by omega) (by omega), S1_e F (by omega) (by omega), show 4+(k+1) = 5+k by omega]
  --> ⊢ … ≤ (ip (Y3.ψ k)) (Y3.ψ k) - 4 * al k * (ip (TT k)) (Y3.ψ k) + 2 * al k ^ 2 * (ip (Y1.ψ (4 + 0))) (Y1.ψ (4 + 0)) ^ 2 * (ip (Y1.ψ (5 + k))) (Y1.ψ (5 + k))
  simp only [map_sub, map_smul, LinearMap.sub_apply, LinearMap.smul_apply, smul_eq_mul, ip_act, ip_symm (Y3.ψ k) (TT k), ip_symm (Y3.ψ k) (act _ _), A _ (ps_as k), ip_symm (act _ _) (TT k), N, add_zero]
  nlinarith [mul_nonneg (sq_nonneg (al k)) O]
lemma Q3 (e u) : Y3.Q 0 e u u = Kin u u - e * ip u u + (-12 * Y3.V 2 u u - Y3.V 0 u u + Y3.V 1 u u) := by simp [Sys.Q_e, mu, Z, sub_eq_add_neg]
lemma V3 (u) : Y3.V 2 u u = ∑ i, Vf (wN i) RA u u ∧ Y3.V 0 u u = ∑ i, Vf (wN i) RB u u ∧ Y3.V 1 u u = ∑ i, Vf (wE i) 0 u u := by simp [Sys.V, Y3, w3, R3, Rm]
def sx (k : Fin 3) : ℝ := if k.1 = 2 then 1 else -1
def ro : Space ≃ₗᵢ[ℝ] Space := LinearIsometryEquiv.piLpCongrRight 2 fun k : Fin 3 => if k.1 = 2 then .refl ℝ ℝ else .neg ℝ
lemma ro_e (x k) : ro x k = sx k * x k := by fin_cases k <;> simp [ro, sx]
def rO : XX 3 ≃L[ℝ] XX 3 := .piCongrRight fun _ => ro.toContinuousLinearEquiv
lemma rO_e (x i) : rO x i = ro (x i) := rfl
def Ro : Sch 3 →ₗ[ℝ] Sch 3 := (compCLMOfContinuousLinearEquiv ℝ rO).toLinearMap
lemma Ro_e (u x) : Ro u x = u (rO x) := rfl
lemma wf_Ro {f} (h : Adm f) (e : ∀ x, f (rO x) = f x) (u v) : wf f (Ro u) (Ro v) = wf f u v := by
  have : MeasurePreserving rO.toHomeomorph.toMeasurableEquiv := volume_preserving_pi fun _ : Fin 3 => ro.measurePreserving
  rw [h.e, h.e, ← this.integral_comp' fun x => f x * (u x * v x)]
  --> ⊢ ∫ (x : XX 3), f x * ((Ro u) x * (Ro v) x) = ∫ (x : XX 3), f (rO.toHomeomorph.toMeasurableEquiv x) * (u (rO.toHomeomorph.toMeasurableEquiv x) * v (rO.toHomeomorph.toMeasurableEquiv x)) ∂volume
  exact congrArg _ (funext fun x => by rw [← e x]; /-> x : XX 3  ⊢ f (rO x) * ((Ro u) x * (Ro v) x) = … -/ rfl)
lemma ip_Ro (u v) : ip (Ro u) (Ro v) = ip u v := wf_Ro adm1 (fun _ => rfl) u v
lemma Kin_Ro (u v) : Kin (Ro u) (Ro v) = Kin u v := by
  have (u : Sch 3) (i : Fin 3) k : ∂_{ev i k} (Ro u) = sx k • Ro (∂_{ev i k} u) := by
    have : rO (ev i k) = sx k • ev i k := by
      ext j l; rw [rO_e, ro_e]; /-> j l : Fin 3  ⊢ sx l * (ev i k j).ofLp l = ((sx k • ev i k) j).ofLp l -/ by_cases a : j = i <;> by_cases b : l = k <;> simp [ev, a, b]
    rw [← map_smul, ← lineDerivOp_left_smul, ← this]; /-> ⊢ ∂_{ev i k} (Ro u) = Ro (∂_{rO (ev i k)} u) -/ exact lineDerivOp_compCLMOfContinuousLinearEquiv ..
  --> this : ∀ (u : Sch 3) (i k : Fin 3), ∂_{ev i k} (Ro u) = sx k • Ro (∂_{ev i k} u)
  have s k : sx k * sx k = 1 := by unfold sx; /-> ⊢ ((if ↑k = 2 then 1 else -1) * if ↑k = 2 then 1 else -1) = 1 -/ split_ifs <;> simp
  simp only [Kin_e, this, map_smul, LinearMap.smul_apply, smul_smul, s, one_smul, ip_Ro]
lemma V_Ro (t u v) : Y3.V t (Ro u) (Ro v) = Y3.V t u v := by
  have : ro (Y3.R t) = Y3.R t := by ext k; rw [ro_e]; simp only [Y3, R3, Rm]; /-> k : Fin 3  ⊢ sx k * (if t = 1 then 0 else if t = 2 then RA else RB).ofLp k = (if t = 1 then 0 else if t = 2 then RA else RB).ofLp k -/ split_ifs <;> fin_cases k <;> simp [sx, RA, RB]
  simp only [Sys.V, LinearMap.sum_apply]
  --> ⊢ ∑ d, ((Vf (Y3.w t d) (Y3.R t)) (Ro u)) (Ro v) = ∑ d, ((Vf (Y3.w t d) (Y3.R t)) u) v
  refine sum_congr rfl fun a _ => wf_Ro (adm_v (Y3.ok _ _) _) (fun x => congrArg _ ?_) u v
  --> a : Fin 3;  x✝ : a ∈ univ;  x : XX 3  ⊢ rr (Y3.w t a) (Y3.R t) (rO x) = rr (Y3.w t a) (Y3.R t) x
  refine Eq.trans ?_ (ro.norm_map _)
  --> ⊢ rr (Y3.w t a) (Y3.R t) (rO x) = ‖ro (∑ i, Y3.w t a i • x i - Y3.R t)‖
  simp only [map_sub, map_sum, map_smul, this, rr, rO_e]
def sk (k : ℕ) : ℝ := if k < 2 then 1 else -1
lemma ps_Ro (F : Facts) {k} (h : k < 4) : Ro (Y3.ψ k) = sk k • Y3.ψ k := by
  have e : Y3.ψ k = ∑ a ∈ range (ln k), co (mir k a) • Y3.F (mir k a) := by
    unfold mir; split_ifs
    --> h✝ : k < 2  ⊢ Y3.ψ k = ∑ x ∈ range (ln k), co (off k 0 + x) • Y3.F (off k 0 + x)
    · rfl
    --> h✝ : ¬k < 2
    --> ⊢ Y3.ψ k = ∑ x ∈ range (ln k), co (off k 0 + (ln k - 1 - x)) • Y3.F (off k 0 + (ln k - 1 - x))
    · exact (sum_range_reflect (fun a => co (off k 0+a) • Y3.F (off k 0+a)) _).symm
  conv_lhs => rw [e]
  --> ⊢ Ro (∑ a ∈ range (ln k), co (mir k a) • Y3.F (mir k a)) = sk k • Y3.ψ k
  rw [Sys.ψ, lc, map_sum, smul_sum]; refine sum_congr rfl fun a ha => ?_
  --> a : ℕ;  ha : a ∈ range (off k 1 - off k 0)
  --> ⊢ Ro (co (mir k a) • Y3.F (mir k a)) = sk k • co (off k 0 + a) • Y3.F (off k 0 + a)
  rw [mem_range] at ha
  --> ha : a < off k 1 - off k 0
  obtain ⟨c, d⟩ := F.2.2.2.2.2.2.2.2.2.2.2.2.1 k h a ha
  --> c : co (mir k a) = (if k < 2 then 1 else -1) * co (off k 0 + a)
  --> d : ∀ u < 3, ∀ v < 3, C (mir k a) u v = C (off k 0 + a) u v ∧ s (mir k a) u v = (if u = 2 then 1 else -1) * s (off k 0 + a) u v
  have : off k 1 ≤ _ := (F.2.1 k (by omega) 0 (by omega)).2
  --> this : off k 1 ≤ size
  have I := ok F (i := off k 0+a) (by omega)
  --> I : OK (off k 0 + a)
  have g : Ro (gg 3 (mir k a)) = gg 3 (off k 0+a) := by
    have : Cm 3 (mir k a) = Cm 3 (off k 0+a) := by ext u v; /-> u v : Fin 3  ⊢ Cm 3 (mir k a) u v = Cm 3 (off k 0 + a) u v -/ exact (d u u.2 v v.2).1
    ext x; rw [Ro_e, gg, gg, this, Gs_e I.p, Gs_e I.p]; refine prod_congr rfl fun u _ => ?_
    --> x : XX 3;  u : Fin 3;  x✝ : u ∈ univ
    --> ⊢ cn 3 * gm (Cm 3 (off k 0 + a)) ((fun i => (rO x i).ofLp u) - sm 3 (mir k a) u) = cn 3 * gm (Cm 3 (off k 0 + a)) ((fun i => (x i).ofLp u) - sm 3 (off k 0 + a) u)
    have : (fun i => rO x i u) - sm 3 (mir k a) u = sx u • ((fun i => x i u) - sm 3 (off k 0+a) u) := by
      ext v; /-> v : Fin 3  ⊢ ((fun i => (rO x i).ofLp u) - sm 3 (mir k a) u) v = (sx u • …) v -/ simp only [Pi.sub_apply, Pi.smul_apply, rO_e, ro_e, sm, (d u u.2 v v.2).2, sx, smul_eq_mul, mul_sub]
    rw [this, sx]; /-> ⊢ cn 3 * gm (Cm 3 (off k 0 + a)) ((if ↑u = 2 then 1 else -1) • …) = cn 3 * gm (Cm 3 (off k 0 + a)) ((fun i => (x i).ofLp u) - sm 3 (off k 0 + a) u) -/ split_ifs <;> simp only [one_smul, neg_smul, gm, Matrix.mulVec_neg, neg_dotProduct_neg]
  have A σ u : Ro (act σ u) = act σ (Ro u) := rfl
  rw [c, smul_smul]; /-> ⊢ Ro (((if k < 2 then 1 else -1) * co (off k 0 + a)) • Y3.F (mir k a)) = (sk k * co (off k 0 + a)) • Y3.F (off k 0 + a) -/ simp only [Y3, Yo, map_smul, map_add, map_sub, A, g, sk]
def pj (s : ℝ) (v : Sch 3) := (1/2:ℝ) • (v + s • Ro v)
lemma resid3 (F : Facts) {k} (h : k < 4) (a : ℝ) (v) : -2*a*Y3.Q k (En k) (Y3.ψ k) v ≤ Y3.Bu k (pj (sk k) v) + a^2 * RT (k+1) := by
  refine le_of_eq_of_le (congrArg _ ?_) (Sys.resid F (has3 F h) a _)
  --> ⊢ ((Y3.Q k (En k)) (Y3.ψ k)) v = ((Y3.Q k (En k)) (Y3.ψ k)) (pj (sk k) v)
  have : Y3.Q k (En k) (Ro (Y3.ψ k)) (Ro v) = Y3.Q k (En k) (Y3.ψ k) v := by simp only [Sys.Q_e, ip_Ro, Kin_Ro, V_Ro]
  simp only [pj, ps_Ro F h, map_smul, map_add, LinearMap.smul_apply, smul_eq_mul] at this ⊢; /-> this : sk k * ((Y3.Q k (En k)) (Y3.ψ k)) (Ro v) = ((Y3.Q k (En k)) (Y3.ψ k)) v  ⊢ ((Y3.Q k (En k)) (Y3.ψ k)) v = 1 / 2 * (((Y3.Q k (En k)) (Y3.ψ k)) v + sk k * ((Y3.Q k (En k)) (Y3.ψ k)) (Ro v)) -/ linarith
lemma share (F : Facts) (v) : ∑ k : Fin 4, Y3.Bu k (pj (sk k) v) ≤ Y3.Bu 0 v + Y3.Bu 1 v := by
  obtain ⟨a, b, c⟩ := F.2.2.2.2.2.2.2.2.2.2.2.2.2.1
  --> a : th 2 + th 3 ≤ th 0 + th 1;  b : cz 2 + cz 3 ≤ cz 0 + cz 1
  --> c : ∀ t < 3, eta 2 t + eta 3 t ≤ eta 0 t + eta 1 t
  have P (B : BF 3) (h : B (Ro v) (Ro v) = B v v) : B v v = B (pj 1 v) (pj 1 v) + B (pj (-1) v) (pj (-1) v) := by
    simp only [pj, map_smul, map_add, LinearMap.smul_apply, LinearMap.add_apply, smul_eq_mul]; /-> ⊢ (B v) v = 1 / 2 * (1 / 2 * ((B v) v + 1 * (B (Ro v)) v) + 1 * (1 / 2 * ((B v) (Ro v) + 1 * (B (Ro v)) (Ro v)))) + 1 / 2 * (1 / 2 * ((B v) v + -1 * (B (Ro v)) v) + -1 * (1 / 2 * ((B v) (Ro v) + -1 * (B (Ro v)) (Ro v)))) -/ linarith
  rw [← sum_range fun k => Y3.Bu k (pj (sk k) v)]
  --> ⊢ ∑ i ∈ range 4, Y3.Bu i (pj (sk i) v) ≤ Y3.Bu 0 v + Y3.Bu 1 v
  simp only [sum_range_succ, sum_range_zero, sk, Nat.reduceLT, if_true, if_false, Sys.Bu, P _ (ip_Ro v v), P _ (Kin_Ro v v), P _ (V_Ro _ v v)]
  generalize pj (-1) v = w
  --> w : Sch 3  ⊢ (long)
  have E t h s := mul_le_mul_of_nonneg_right (c t h) (Y3.V_pos s w)
  --> E : ∀ t < 3, ∀ (s : ℕ), (eta 2 t + eta 3 t) * ((Y3.V s) w) w ≤ (eta 0 t + eta 1 t) * ((Y3.V s) w) w
  --> ⊢ (long)
  linarith [E 0 (by omega) 2, E 1 (by omega) 0, E 2 (by omega) 1, mul_le_mul_of_nonneg_right a (Kin_pos w), mul_le_mul_of_nonneg_right b (ip_pos w)]
lemma H3_e (F : Facts) {k l} (h : k < 4) (g : l < 4) (e) : H k l e = Y3.Q k e (Y3.ψ k) (Y3.ψ l) := by
  by_cases c : k/2 = l/2
  --> c : k / 2 = l / 2
  · exact Sys.H_e F (has3 F h) (has3 F g) e
  --> c : ¬k / 2 = l / 2
  have z m (hm : m < 5) : M k l m = 0 := by
    rw [M_def, MT_e _ (max k l) (min k l) m (by omega) (by omega) (by omega), mat, if_neg (by omega), if_neg (by omega)]
  have : Y3.Q k e (Ro (Y3.ψ k)) (Ro (Y3.ψ l)) = Y3.Q k e (Y3.ψ k) (Y3.ψ l) := by simp only [Sys.Q_e, ip_Ro, Kin_Ro, V_Ro]
  have s : sk l * sk k = -1 := by unfold sk; /-> ⊢ ((if l < 2 then 1 else -1) * if k < 2 then 1 else -1) = -1 -/ split_ifs <;> first | omega | simp
  simp only [ps_Ro F h, ps_Ro F g, map_smul, LinearMap.smul_apply, smul_eq_mul, ← mul_assoc, s] at this
  --> this : -1 * ((Y3.Q k e) (Y3.ψ k)) (Y3.ψ l) = ((Y3.Q k e) (Y3.ψ k)) (Y3.ψ l)
  simp [H, sum_range_succ, z]; /-> ⊢ 0 = ((Y3.Q k e) (Y3.ψ k)) (Y3.ψ l) -/ linarith
lemma lower (F : Facts) : ∀ u ∈ AS, 0 ≤ Y3.Q 0 (lo-20) u u := by
  obtain ⟨G, -, ⟨-, -, s0, s1', J0, hJ, l0, C0, hb⟩, ⟨w0, gap⟩, P, -⟩ := F.2.2.2.2.2.2.2
  --> G : psd 5 fun k l => ↑(if k = l then 1 else 0) - S1 k l;  s0 : 0 < S1 0 0;  s1' : S1 0 0 ≤ 1
  --> J0 : 0 ≤ JJ;  hJ : JJ * r12 ≤ S1 0 0 ^ 2;  l0 : 0 ≤ lam;  C0 : 0 ≤ CC;  hb : lam * JJ + CC ≤ bb
  --> w0 : ∀ k < 4, 0 < cw k
  --> gap : lo - 20 + cz 0 + cz 1 + ∑ k ∈ range 4, cw k ≤ 3 * rho - 2 * (bb + CC) + lam * JJ
  --> P : psd 4 fun k l => H k l (lo - 20) - if k = l then RT (k + 1) + (En k - (lo - 20)) ^ 2 / cw k * dd k + 1e-13 else 0
  have Qk (k : Fin 4) : Y3.Q k = Y3.Q 0 := by funext e; /-> e : ℝ  ⊢ Y3.Q (↑k) e = Y3.Q 0 e -/ simp [Sys.Q, mu, Z]
  refine lehm _ (Sys.Q_symm _) (fun k : Fin 4 => ip (TT k)) AS (fun k => Y3.ψ k) (fun _ => ps_as _) (fun _ _ => 0) (fun k => RT (k+1) + (En k-(lo-20))^2/cw k*dd k)
    (fun c => by simpa only [H3_e F (Fin.is_lt _) (Fin.is_lt _), Qk, Fin.val_inj, sub_zero] using psd_f P c) fun v hv o c => ?_
  --> v : Sch 3;  hv : v ∈ AS;  o : ∀ (i : Fin 4), (ip (TT ↑i)) v = 0;  c : Fin 4 → ℝ
  --> ⊢ ∑ i, (-2 * c i * ((Y3.Q 0 (lo - 20)) (Y3.ψ ↑i)) v - c i ^ 2 * (RT (↑i + 1) + (En ↑i - (lo - 20)) ^ 2 / cw ↑i * dd ↑i)) ≤ ((Y3.Q 0 (lo - 20)) v) v + ∑ i, ∑ j, c i * 0 * c j
  refine (sum_le_sum (g := fun k : Fin 4 => Y3.Bu k (pj (sk k) v) + cw k * ip v v) fun k _ => ?_).trans ?_
  --> k : Fin 4;  x✝ : k ∈ univ
  --> ⊢ -2 * c k * ((Y3.Q 0 (lo - 20)) (Y3.ψ ↑k)) v - c k ^ 2 * (RT (↑k + 1) + (En ↑k - (lo - 20)) ^ 2 / cw ↑k * dd ↑k) ≤ Y3.Bu (↑k) (pj (sk ↑k) v) + cw ↑k * (ip v) v
  · obtain ⟨g, a, b⟩ := dd_e F k.2
    --> g : Sch 3;  a : (ip g) g ≤ dd ↑k;  b : ∀ v ∈ AS, (ip (TT ↑k)) v = 0 → (ip g) v = (ip (Y3.ψ ↑k)) v
    have w := w0 k k.2
    --> w : 0 < cw ↑k
    have A := resid3 F k.2 (c k) v
    --> A : -2 * c k * ((Y3.Q (↑k) (En ↑k)) (Y3.ψ ↑k)) v ≤ Y3.Bu (↑k) (pj (sk ↑k) v) + c k ^ 2 * RT (↑k + 1)
    have B := ip_am w ((c k * (En k-(lo-20))) • g) v
    --> B : -2 * (ip ((c k * (En ↑k - (lo - 20))) • g)) v ≤ cw ↑k * (ip v) v + (ip ((c k * (En ↑k - (lo - 20))) • g)) ((c k * (En ↑k - (lo - 20))) • g) / cw ↑k
    simp only [Qk, Sys.Q_e, map_smul, LinearMap.smul_apply, smul_eq_mul, b v hv (o k)] at A B ⊢
    --> A : -2 * c k * (mu 0 * (Kin (Y3.ψ ↑k)) v - En ↑k * (ip (Y3.ψ ↑k)) v + (Z 0 0 * ((Y3.V 2) (Y3.ψ ↑k)) v + Z 0 1 * ((Y3.V 0) (Y3.ψ ↑k)) v + Z 0 2 * ((Y3.V 1) (Y3.ψ ↑k)) v)) ≤ …
    --> B : -2 * (c k * (En ↑k - (lo - 20)) * (ip (Y3.ψ ↑k)) v) ≤ cw ↑k * (ip v) v + c k * (En ↑k - (lo - 20)) * (c k * (En ↑k - (lo - 20)) * (ip g) g) / cw ↑k
    --> ⊢ -2 * c k * (mu 0 * (Kin (Y3.ψ ↑k)) v - (lo - 20) * (ip (Y3.ψ ↑k)) v + (Z 0 0 * ((Y3.V 2) (Y3.ψ ↑k)) v + Z 0 1 * ((Y3.V 0) (Y3.ψ ↑k)) v + Z 0 2 * ((Y3.V 1) (Y3.ψ ↑k)) v)) - … ≤ …
    linear_combination A + B + (c k^2*(En k-(lo-20))^2/cw k) * a
  --> ⊢ ∑ i, (Y3.Bu (↑i) (pj (sk ↑i) v) + cw ↑i * (ip v) v) ≤ ((Y3.Q 0 (lo - 20)) v) v + ∑ i, ∑ j, c i * 0 * c j
  obtain ⟨t, ht⟩ : ∃ t : ℝ, t^2 * S1 0 0 = 1 := ⟨√(S1 0 0)⁻¹, by rw [sq_sqrt (by positivity)]; /-> ⊢ (S1 0 0)⁻¹ * S1 0 0 = 1 -/ field_simp⟩
  have T := three (fun i => Y1.ψ (4+i)) (s := t) (by nlinarith [sq_nonneg t]) (by rwa [S1_e F (by omega) (by omega)] at ht) (r12_e F) J0
    (by linear_combination t^4 * hJ + (t^2*S1 0 0+1) * ht) l0 C0 hb (fun c => by
      --> c : Fin 5 → ℝ  ⊢ ∑ i, ∑ j, c i * (ip (Y1.ψ (4 + ↑i))) (Y1.ψ (4 + ↑j)) * c j ≤ ∑ i, c i ^ 2
      have S (i j : Fin 5) : S1 i j = _ := S1_e F (by omega) (by omega)
      --> S : ∀ (i j : Fin 5), S1 ↑i ↑j = (ip (Y1.ψ (4 + ↑i))) (Y1.ψ (4 + ↑j))
      simpa [S, mul_sub, sub_mul, Fin.val_inj, sq] using psd_f G c) (onebody F) v hv fun k => by
      --> k : Fin 4  ⊢ c3 (⇑(s1 (Y1.ψ (4 + ↑0)))) (⇑(s1 (Y1.ψ (4 + ↑k.succ)))) (⇑(s1 (Y1.ψ (4 + ↑0)))) v = 0
      rw [← o k, ip_e]; simp only [TT_e F k.2, show 4+(k.succ:ℕ) = 5+k by simp; omega]; /-> ⊢ c3 (⇑(s1 (Y1.ψ (4 + ↑0)))) (⇑(s1 (Y1.ψ (5 + ↑k)))) (⇑(s1 (Y1.ψ (4 + ↑0)))) v = ∫ (x : XX 3), (s1 (Y1.ψ 4)) (x 0) * ((s1 (Y1.ψ (5 + ↑k))) (x 1) * (s1 (Y1.ψ 4)) (x 2)) * v x -/ rfl
  --> T : (3 * rho - 2 * (bb + CC) + lam * JJ) * (ip v) v ≤ ∑ i, (h1 (mu 4) (-Z 4 0) (-Z 4 1) i v + lam * ((Vf (wE i) 0) v) v)
  have T := (mul_le_mul_of_nonneg_right gap (ip_pos v)).trans T
  --> T : (lo - 20 + cz 0 + cz 1 + ∑ k ∈ range 4, cw k) * (ip v) v ≤ …
  simp only [h1, mu, Z, lam, lt_irrefl, if_false, if_true, one_ne_zero, sum_range, sum_add_distrib, sum_sub_distrib, ← mul_sum] at T
  --> T : (lo - 20 + cz 0 + cz 1 + ∑ i, cw ↑i) * (ip v) v ≤ (1 - ∑ i, th ↑i) * ∑ i, Kin1 i v - -(-12 - ∑ i, eta (↑i) 0) * ∑ i, ((Vf (wN i) RA) v) v - -(-1 - ∑ i, eta (↑i) 1) * ∑ i, ((Vf (wN i) RB) v) v + (1 - ∑ i, eta (↑i) 2) * ∑ i, ((Vf (wE i) 0) v) v
  simp only [Fin.sum_univ_two, Fin.val_zero, Fin.val_one] at T
  --> T : … ≤ (1 - (th 0 + th 1)) * ∑ i, Kin1 i v - -(-12 - (eta 0 0 + eta 1 0)) * ∑ i, ((Vf (wN i) RA) v) v - -(-1 - (eta 0 1 + eta 1 1)) * ∑ i, ((Vf (wN i) RB) v) v + (1 - (eta 0 2 + eta 1 2)) * ∑ i, ((Vf (wE i) 0) v) v
  rw [sum_add_distrib]; grw [share F v]
  --> ⊢ Y3.Bu 0 v + Y3.Bu 1 v + ∑ x, cw ↑x * (ip v) v ≤ ((Y3.Q 0 (lo - 20)) v) v + ∑ i, ∑ j, c i * 0 * c j
  simp only [Q3, Sys.Bu, V3, Kin_1, sum_add_distrib, ← sum_mul, mul_zero, zero_mul, sum_const_zero]
  linarith
def den (u : XX 3 → ℝ) (x : XX 3) := kinetic (fun _ => 1) u x + (coulomb nuclei x + nuclearRepulsion nuclei) * u x^2
lemma pot_e (x : XX 3) : coulomb nuclei x + nuclearRepulsion nuclei = 20 + ∑ i, ((rr (wE i) 0 x)⁻¹ - 12 * (rr (wN i) RA x)⁻¹ - (rr (wN i) RB x)⁻¹) := by
  have : ‖RA - RB‖ = 0.6 := by rw [← sq_eq_sq₀ (norm_nonneg _) (by norm_num), nsq]; simp [RA, RB]; /-> ⊢ (-46e-3 - 0.554) ^ 2 = 0.6 ^ 2 -/ norm_num
  rw [show nuclei = [(12,RA),(1,RB)] from rfl]
  --> ⊢ coulomb [(12, RA), (1, RB)] x + nuclearRepulsion [(12, RA), (1, RB)] = …
  simp [coulomb, nuclearRepulsion, this, Fin.sum_univ_three, rr_E, rr_N, show Iio (0:Fin 3) = ∅ by decide, show Iio (1:Fin 3) = {0} by decide, show Iio (2:Fin 3) = {0,1} by decide, norm_sub_rev (x 0) (x 1), norm_sub_rev (x 1) (x 2)]; norm_num; /-> ⊢ ‖x 1 - x 0‖⁻¹ + (‖x 2 - x 0‖⁻¹ + ‖x 2 - x 1‖⁻¹) - (12 / ‖x 0 - RA‖ + ‖x 0 - RB‖⁻¹ + (12 / ‖x 1 - RA‖ + ‖x 1 - RB‖⁻¹) + (12 / ‖x 2 - RA‖ + ‖x 2 - RB‖⁻¹)) + 20 = 20 + (‖x 2 - x 1‖⁻¹ + ‖x 2 - x 0‖⁻¹ + ‖x 1 - x 0‖⁻¹ - (12 * ‖x 0 - RA‖⁻¹ + 12 * ‖x 1 - RA‖⁻¹ + 12 * ‖x 2 - RA‖⁻¹) - (‖x 0 - RB‖⁻¹ + ‖x 1 - RB‖⁻¹ + ‖x 2 - RB‖⁻¹)) -/ ring
lemma en_e (u : Sch 3) (e) : Y3.Q 0 (e-20) u u = (molecule 3 2 nuclei).energy u - e * ip u u := by
  have A R := HI.sum univ fun i => (adm_v (wN_ok i) R).h u u
  --> A : ∀ (R : Space), HI (fun x => ∑ i, (rr (wN i) R x)⁻¹ * (u x * u x)) (∑ i, ((wf fun x => (rr (wN i) R x)⁻¹) u) u)
  have := ((HI.sum univ fun i : Fin 3 => HI.sum univ fun k => ip_h (∂_{ev i k} u) (∂_{ev i k} u)).mul (1/2)).add ((((ip_h u u).mul 20).add (HI.sum univ fun i => (adm_v (wE_ok i) 0).h u u)).sub (((A RA).mul 12).add (A RB)))
  have := (this.cg (g := den u) fun x => by simp only [den, pot_e, kinetic, lineDerivOp_apply_eq_fderiv, ev, Fin.sum_univ_three]; ring).2
  --> this : ∫ (x : XX 3), den (⇑u) x = 1 / 2 * ∑ i, ∑ i_1, (ip (∂_{ev i i_1} u)) (∂_{ev i i_1} u) + (20 * (ip u) u + ∑ i, ((wf fun x => (rr (wE i) 0 x)⁻¹) u) u - (12 * ∑ i, ((wf fun x => (rr (wN i) RA x)⁻¹) u) u + ∑ i, ((wf fun x => (rr (wN i) RB x)⁻¹) u) u))
  rw [show (molecule 3 2 nuclei).energy u = _ from this]
  --> ⊢ ((Y3.Q 0 (e - 20)) u) u = 1 / 2 * ∑ i, ∑ i_1, (ip (∂_{ev i i_1} u)) (∂_{ev i i_1} u) + (20 * (ip u) u + ∑ i, ((wf fun x => (rr (wE i) 0 x)⁻¹) u) u - (12 * ∑ i, ((wf fun x => (rr (wN i) RA x)⁻¹) u) u + ∑ i, ((wf fun x => (rr (wN i) RB x)⁻¹) u) u)) - e * (ip u) u
  simp only [Q3, V3, Kin_e, Vf]; /-> ⊢ 1 / 2 * ∑ i, ∑ k, (ip (∂_{ev i k} u)) (∂_{ev i k} u) - (e - 20) * (ip u) u + (-12 * … - … + ∑ i, ((wf fun x => (rr (wE i) 0 x)⁻¹) u) u) = 1 / 2 * ∑ i, ∑ k, (ip (∂_{ev i k} u)) (∂_{ev i k} u) + (20 * (ip u) u + ∑ i, ((wf fun x => (rr (wE i) 0 x)⁻¹) u) u - (12 * ∑ i, ((wf fun x => (rr (wN i) RA x)⁻¹) u) u + ∑ i, ((wf fun x => (rr (wN i) RB x)⁻¹) u) u)) - e * (ip u) u -/ ring
lemma pauli (u : Sch 3) : Pauli 2 u ↔ u ∈ AS := by
  refine ⟨fun h => AS_e.2 (by ext x; exact h 0 1 (by decide) (by decide) x), fun h i j a b x => ?_⟩
  --> h : u ∈ AS;  i j : Fin 3;  a : i ≠ j;  b : ↑i < 2 ↔ ↑j < 2;  x : Fin 3 → Space
  --> ⊢ u (x ∘ ⇑(Equiv.swap i j)) = -u x
  rw [show Equiv.swap i j = sw.symm by revert i j; decide, ← act_e, AS_e.1 h]; /-> ⊢ (-u) x = -u x -/ rfl
lemma wf_lim {f : XX 3 → ℝ} (h : Adm f) {U : ℕ → Sch 3} {u : Sch 3} (g : Sch 3) (C : ℝ) (b : ∀ m x, ‖U m x‖ ≤ ‖u x‖ + C * ‖g x‖) (t : ∀ x, Tendsto (fun m => U m x) atTop (𝓝 (u x))) :
    Tendsto (fun m => wf f (U m) (U m)) atTop (𝓝 (wf f u u)) := by
  simp only [h.e]
  --> ⊢ Tendsto (fun m => ∫ (x : XX 3), f x * ((U m) x * (U m) x)) atTop (𝓝 (∫ (x : XX 3), f x * (u x * u x)))
  refine tendsto_integral_of_dominated_convergence _ (fun m => (h.i _ _).1) (((h.i u u).norm.add ((h.i u g).norm.const_mul (2*C))).add ((h.i g g).norm.const_mul (C^2))) (fun m => .of_forall fun x => ?_) (.of_forall fun x => ((t x).mul (t x)).const_mul _)
  --> m : ℕ;  x : XX 3
  --> ⊢ ‖f x * ((U m) x * (U m) x)‖ ≤ (((fun a => ‖f a * (u a * u a)‖) + fun x => 2 * C * ‖f x * (u x * g x)‖) + fun x => C ^ 2 * ‖f x * (g x * g x)‖) x
  simp only [norm_mul, Pi.add_apply]
  --> ⊢ ‖f x‖ * (‖(U m) x‖ * ‖(U m) x‖) ≤ ‖f x‖ * (‖u x‖ * ‖u x‖) + 2 * C * (‖f x‖ * (‖u x‖ * ‖g x‖)) + C ^ 2 * (‖f x‖ * (‖g x‖ * ‖g x‖))
  linear_combination ‖f x‖ * mul_self_le_mul_self (norm_nonneg _) (b m x)
lemma approx (u : Sch 3) (hu : u ∈ AS) (e) (h : Y3.Q 0 e u u < 0) : ∃ v ∈ AS, HasCompactSupport v ∧ Y3.Q 0 e v v < 0 := by
  obtain ⟨χ, cs, c1, c0, sy⟩ : ∃ χ : Sch 3, HasCompactSupport χ ∧ (∀ x, ‖χ x‖ ≤ 1) ∧ χ 0 = 1 ∧ ∀ x, χ (x ∘ sw.symm) = χ x := by
    let b : ContDiffBump (0 : XX 3) := default
    have c : HasCompactSupport fun x => b x * b (pe sw.symm x) := b.hasCompactSupport.mul_right
    refine ⟨c.toSchwartzMap (b.contDiff.mul (b.contDiff.comp (pe _).contDiff)), c, fun x => ?_, ?_, fun x => ?_⟩
    --> x : XX 3  ⊢ ‖(c.toSchwartzMap ⋯) x‖ ≤ 1
    · exact (norm_of_nonneg (mul_nonneg b.nonneg b.nonneg)).trans_le (mul_le_one₀ b.le_one b.nonneg b.le_one)
    --> ⊢ (c.toSchwartzMap ⋯) 0 = 1
    · change b 0 * b 0 = 1; simp [b.one_of_mem_closedBall (Metric.mem_closedBall_self b.rIn_pos.le)]
    --> x : Fin 3 → Space  ⊢ (c.toSchwartzMap ⋯) (x ∘ ⇑(Equiv.symm sw)) = (c.toSchwartzMap ⋯) x
    · change b _ * b _ = b _ * b _; rw [mul_comm]; congr 2; funext i; /-> i : Fin 3  ⊢ (pe (Equiv.symm sw)) (x ∘ ⇑(Equiv.symm sw)) i = x i -/ fin_cases i <;> rfl
  obtain ⟨a, a0, a1, ta⟩ : ∃ a : ℕ → ℝ, (∀ m, 0 < a m) ∧ (∀ m, a m ≤ 1) ∧ Tendsto a atTop (𝓝 0) := ⟨_, fun m => by positivity, fun m => by rw [div_le_one (by positivity)]; simp, tendsto_one_div_add_atTop_nhds_zero_nat⟩
  have c m : HasCompactSupport fun x => χ (a m • x) * u x := (cs.comp_smul (a0 m).ne').mul_right
  let U m := (c m).toSchwartzMap (((χ.smooth ⊤).comp (contDiff_const_smul _)).mul (u.smooth ⊤))
  have tx (g : Sch 3) (x) : Tendsto (fun m => g (a m • x)) atTop (𝓝 (g 0)) := (g.continuous.tendsto 0).comp (by simpa using ta.smul_const x)
  have b x (y : ℝ) : ‖χ x * y‖ ≤ ‖y‖ := by rw [norm_mul]; grw [c1]; /-> ⊢ 1 * ‖y‖ ≤ ‖y‖ -/ simp
  have W {f} (h : Adm f) := wf_lim h (U := U) (u := u) u 0 (fun m x => (b _ (u x)).trans (by simp)) fun x => by have := (tx χ x).mul_const (u x); /-> f : XX 3 → ℝ;  h : Adm f;  x : XX 3;  this : Tendsto (fun x_1 => χ (a x_1 • x) * u x) atTop (𝓝 (χ 0 * u x))  ⊢ Tendsto (fun m => (U m) x) atTop (𝓝 (u x)) -/ rwa [c0, one_mul] at this
  --> W : ∀ {f : XX 3 → ℝ}, Adm f → Tendsto (fun m => ((wf f) (U m)) (U m)) atTop (𝓝 (((wf f) u) u))
  have d (w : XX 3) m x : ∂_{w} (U m) x = χ (a m • x) * ∂_{w} u x + a m * ∂_{w} χ (a m • x) * u x := by
    have : HasFDerivAt (U m) _ x := ((χ.hasFDerivAt _).comp x ((hasFDerivAt_id x).const_smul (a m))).mul (u.hasFDerivAt x)
    --> this : HasFDerivAt (⇑(U m)) ((⇑χ ∘ (a m • id)) x • fderiv ℝ (⇑u) x + u x • fderiv ℝ (⇑χ) ((a m • id) x) ∘SL (a m • ContinuousLinearMap.id ℝ (XX 3))) x
    simp [lineDerivOp_apply_eq_fderiv, this.fderiv]; /-> ⊢ u x * (a m * (fderiv ℝ (⇑χ) (a m • x)) w) = a m * (fderiv ℝ (⇑χ) (a m • x)) w * u x -/ ring
  --> d : ∀ (w : XX 3) (m : ℕ) (x : XX 3), (∂_{w} (U m)) x = χ (a m • x) * (∂_{w} u) x + a m * (∂_{w} χ) (a m • x) * u x
  have D (w : XX 3) := wf_lim adm1 (U := fun m => ∂_{w} (U m)) (u := ∂_{w} u) u (SchwartzMap.seminorm ℝ 0 0 (∂_{w} χ))
    (fun m x => by rw [d]; refine norm_add_le_of_le (b _ _) ?_; rw [norm_mul, norm_mul, norm_of_nonneg (a0 m).le]; grw [a1, norm_le_seminorm ℝ (∂_{w} χ)]; /-> w : XX 3;  m : ℕ;  x : XX 3  ⊢ 1 * (SchwartzMap.seminorm ℝ 0 0) (∂_{w} χ) * ‖u x‖ ≤ (SchwartzMap.seminorm ℝ 0 0) (∂_{w} χ) * ‖u x‖ -/ simp)
    fun x => by simpa [d, c0] using ((tx χ x).mul_const (∂_{w} u x)).add ((ta.mul (tx (∂_{w} χ) x)).mul_const (u x))
  --> D : ∀ (w : XX 3), Tendsto (fun m => ((wf fun x => 1) (∂_{w} (U m))) (∂_{w} (U m))) atTop (𝓝 (((wf fun x => 1) (∂_{w} u)) (∂_{w} u)))
  have V t : Tendsto (fun m => Y3.V t (U m) (U m)) atTop (𝓝 (Y3.V t u u)) := by
    simp only [Sys.V, LinearMap.sum_apply]; /-> ⊢ Tendsto (fun m => ∑ d, ((Vf (Y3.w t d) (Y3.R t)) (U m)) (U m)) atTop (𝓝 (∑ d, ((Vf (Y3.w t d) (Y3.R t)) u) u)) -/ exact tendsto_finset_sum _ fun _ _ => W (adm_v (Y3.ok _ _) _)
  have : Tendsto (fun m => Y3.Q 0 e (U m) (U m)) atTop (𝓝 (Y3.Q 0 e u u)) := by
    simp only [Q3, Kin_e]
    --> ⊢ Tendsto (fun m => 1 / 2 * ∑ i, ∑ k, (ip (∂_{ev i k} (U m))) (∂_{ev i k} (U m)) - e * (ip (U m)) (U m) + (-12 * ((Y3.V 2) (U m)) (U m) - ((Y3.V 0) (U m)) (U m) + ((Y3.V 1) (U m)) (U m))) atTop (𝓝 (1 / 2 * ∑ i, ∑ k, (ip (∂_{ev i k} u)) (∂_{ev i k} u) - e * (ip u) u + (-12 * ((Y3.V 2) u) u - ((Y3.V 0) u) u + ((Y3.V 1) u) u)))
    exact (((tendsto_finset_sum _ fun _ _ => tendsto_finset_sum _ fun _ _ => D _).const_mul _).sub ((W adm1).const_mul _)).add ((((V 2).const_mul _).sub (V 0)).add (V 1))
  obtain ⟨m, hm⟩ := (this.eventually_lt_const h).exists
  --> m : ℕ;  hm : ((Y3.Q 0 e) (U m)) (U m) < 0
  refine ⟨U m, AS_e.2 ?_, c m, hm⟩
  --> ⊢ (act sw) (U m) = -U m
  ext x; change χ ((a m • x) ∘ sw.symm) * act sw u x = -(χ _ * u x)
  --> x : XX 3  ⊢ χ ((a m • x) ∘ ⇑(Equiv.symm sw)) * ((act sw) u) x = -(χ (a m • x) * u x)
  rw [sy, AS_e.1 hu]; /-> ⊢ χ (a m • x) * (-u) x = -(χ (a m • x) * u x) -/ simp
theorem final (F : Facts) : Claim lo ∧ ¬Claim Numerics.hi := by
  have L : lo ∈ lowerBounds ((molecule 3 2 nuclei).energy '' {ψ | (molecule 3 2 nuclei).IsState ψ}) := by
    rintro _ ⟨f, ⟨a, b, c, d⟩, rfl⟩
    --> f : (Fin 3 → Space) → ℝ;  a : ContDiff ℝ (↑⊤) f;  b : HasCompactSupport f
    --> c : (molecule 3 2 nuclei).Allowed f;  d : ∫ (x : Fin 3 → Space), f x ^ 2 = 1
    --> ⊢ lo ≤ (molecule 3 2 nuclei).energy f
    obtain ⟨u, rfl⟩ : ∃ u : Sch 3, ⇑u = f := ⟨b.toSchwartzMap a, rfl⟩
    --> ⊢ lo ≤ (molecule 3 2 nuclei).energy ⇑u
    simpa [en_e, ip_e, ← sq, d] using lower F u ((pauli u).1 c)
  have h0 := has3 F (k := 0) (by omega)
  --> h0 : Y3.Has 0
  obtain ⟨v, a, b, c⟩ := approx _ (ps_as 0) _ ((Sys.H_e F h0 h0 _).ge.trans_lt F.2.2.2.1)
  --> v : Sch 3;  a : v ∈ AS;  b : HasCompactSupport ⇑v;  c : ((Y3.Q 0 (Numerics.hi - 20)) v) v < 0
  have p : 0 < ip v v := (ip_pos v).lt_of_ne fun z => by
    --> z : 0 = (ip v) v  ⊢ False
    have := lower F v a
    --> this : 0 ≤ ((Y3.Q 0 (lo - 20)) v) v
    rw [en_e, ← z] at this c; /-> c : (molecule 3 2 nuclei).energy ⇑v - Numerics.hi * 0 < 0;  this : 0 ≤ (molecule 3 2 nuclei).energy ⇑v - lo * 0 -/ linarith
  obtain ⟨t, t0, ht⟩ : ∃ t > (0:ℝ), ip (t • v) (t • v) = 1 := ⟨(√(ip v v))⁻¹, by positivity, by simp; field_simp; /-> ⊢ (ip v) v = √((ip v) v) ^ 2 -/ rw [sq_sqrt p.le]⟩
  have S : (molecule 3 2 nuclei).IsState ⇑(t • v) := ⟨(t • v).smooth ⊤, b.smul_left (f := fun _ => t), (pauli _).2 (AS.smul_mem t a), by simpa only [ip_e, sq] using ht⟩
  have c : Y3.Q 0 (Numerics.hi-20) (t • v) (t • v) < 0 := by simpa using mul_neg_of_pos_of_neg t0 (mul_neg_of_pos_of_neg t0 c)
  rw [en_e, ht] at c
  --> c : (molecule 3 2 nuclei).energy ⇑(t • v) - Numerics.hi * 1 < 0
  exact ⟨le_csInf ⟨_, _, S, rfl⟩ L, not_le.2 (csInf_lt_of_lt ⟨_, L⟩ ⟨_, S, rfl⟩ (by linarith))⟩
end
theorem main : Facts → Claim (-135.573629977) ∧ ¬Claim (-135.573580200) := final
```
